# Energy of H₅⁴⁺ in a planar arrangement: bounds proved in Lean

## Problem

I want rigorous lower and upper bounds on the ground-state energy of H₅⁴⁺ in a planar arrangement, in hartree. It has one electron. The Hamiltonian is the nonrelativistic Coulomb one, with fixed point nuclei, and the energy includes their repulsion. The Lean file below gives their positions in bohr.

## Result

The exact value is between 1.378956995747717164912668507717 and 1.378956995747724813540660700957. The bounds differ by 5.5e-15 of the upper one.

## The claim in Lean 4

```lean
import Mathlib

open MeasureTheory

abbrev Space := EuclideanSpace ℝ (Fin 3)

/-- `N` quantum particles: their masses, their potential energy, and a condition on their wave function. -/
structure Particles (N : ℕ) where
  mass : Fin N → ℝ
  potential : (Fin N → Space) → ℝ
  Allowed : ((Fin N → Space) → ℝ) → Prop

def Particles.IsState {N : ℕ} (S : Particles N) (ψ : (Fin N → Space) → ℝ) : Prop :=
  ContDiff ℝ (⊤ : ℕ∞) ψ ∧ HasCompactSupport ψ ∧ S.Allowed ψ ∧ ∫ x, ψ x ^ 2 = 1

noncomputable def kinetic {N : ℕ} (mass : Fin N → ℝ) (ψ : (Fin N → Space) → ℝ)
    (x : Fin N → Space) : ℝ :=
  ∑ i, ∑ k, fderiv ℝ ψ x (Pi.single i (EuclideanSpace.single k 1)) ^ 2 / (2 * mass i)

noncomputable def Particles.energy {N : ℕ} (S : Particles N) (ψ : (Fin N → Space) → ℝ) : ℝ :=
  ∫ x, (kinetic S.mass ψ x + S.potential x * ψ x ^ 2)

noncomputable def Particles.groundEnergy {N : ℕ} (S : Particles N) : ℝ :=
  sInf (S.energy '' {ψ | S.IsState ψ})

/-- The Pauli principle for electrons, of which the first `up` have spin up and the rest spin down. -/
def Pauli {N : ℕ} (up : ℕ) (ψ : (Fin N → Space) → ℝ) : Prop :=
  ∀ i j : Fin N, i ≠ j → (i.val < up ↔ j.val < up) → ∀ x, ψ (x ∘ Equiv.swap i j) = -ψ x

/-- The Coulomb energy of electrons at `x`, among nuclei given as (charge, position). -/
noncomputable def coulomb {N : ℕ} (nuclei : List (ℝ × Space)) (x : Fin N → Space) : ℝ :=
  ∑ i, ((∑ j ∈ Finset.Iio i, 1 / ‖x i - x j‖) - (nuclei.map fun n => n.1 / ‖x i - n.2‖).sum)

/-- The Coulomb repulsion of the nuclei, with each pair counted once. -/
noncomputable def nuclearRepulsion : List (ℝ × Space) → ℝ
  | [] => 0
  | n :: rest => (rest.map fun m => n.1 * m.1 / ‖n.2 - m.2‖).sum + nuclearRepulsion rest

/-- `N` electrons, `up` of them with spin up, among fixed nuclei. -/
noncomputable def molecule (N up : ℕ) (nuclei : List (ℝ × Space)) : Particles N where
  mass _ := 1
  potential x := coulomb nuclei x + nuclearRepulsion nuclei
  Allowed := Pauli up

/-- The same particles, with a further condition on their wave function. -/
def Particles.restrict {N : ℕ} (S : Particles N) (P : ((Fin N → Space) → ℝ) → Prop) : Particles N :=
  { S with Allowed := fun ψ => S.Allowed ψ ∧ P ψ }

/-- The same particles, with `V` added to their potential energy. -/
def Particles.perturb {N : ℕ} (S : Particles N) (V : (Fin N → Space) → ℝ) : Particles N :=
  { S with potential := fun x => S.potential x + V x }

/-- The energy levels, by the min-max principle. They are counted from 0, with multiplicity. -/
noncomputable def Particles.level {N : ℕ} (S : Particles N) (k : ℕ) : ℝ :=
  sInf {E | ∃ ψ : Fin (k + 1) → (Fin N → Space) → ℝ, ∀ c : Fin (k + 1) → ℝ, ∑ a, c a ^ 2 = 1 →
    S.IsState (∑ a, c a • ψ a) ∧ S.energy (∑ a, c a • ψ a) ≤ E}

noncomputable def mean {N : ℕ} (f ψ : (Fin N → Space) → ℝ) : ℝ :=
  ∫ x, f x * ψ x ^ 2

/-- The value of `A` in the ground state, or its least value if there are several: the lower limit of
`A ψ` as the energy of `ψ` tends to the lowest. -/
noncomputable def Particles.groundValue {N : ℕ} (S : Particles N) (A : ((Fin N → Space) → ℝ) → ℝ) : ℝ :=
  sSup {a | ∃ ε > 0, ∀ ψ, S.IsState ψ → S.energy ψ ≤ S.groundEnergy + ε → a ≤ A ψ}

noncomputable def nuclei : List (ℝ × Space) :=
  [(1, !₂[-1.626, 1.301, 0]), (1, !₂[-0.079, 0.182, 0]), (1, !₂[1.411, 1.968, 0]),
   (1, !₂[-0.813, -1.652, 0]), (1, !₂[1.107, -1.799, 0])]

noncomputable def quantity : ℝ :=
  (molecule 1 1 nuclei).groundEnergy

def Claim (bound : ℝ) : Prop :=
  bound ≤ quantity
```

## Numerical facts

These assertions were checked in ball arithmetic. The proof assumes them, as the proposition `Facts` about exact real numbers, with their definitions in the namespace `Numerics`. A body of `...` stands for an array in the certificate.

```python
# Left out here: 62 repetitive lines, which define qm_gauss_derivative, qm_gauss_coefficient, qm_boys_down, qm_hermite_coulomb, qm_expansion, qm_product, qm_overlap, qm_slopes, qm_triple.

def NX(a: Nat) -> Real:
    return -1.626 if a == 0 else -0.079 if a == 1 else 1.411 if a == 2 else -0.813 if a == 3 else 1.107
def NY(a: Nat) -> Real:
    return 1.301 if a == 0 else 0.182 if a == 1 else 1.968 if a == 2 else -1.652 if a == 3 else -1.799

def mE(b: Real, m: Nat) -> Real:
    return exp(-b)/b if m == 0 else (exp(-b)+real(m)*mE(b,m-1))/b
def mC(m: Nat) -> Real:
    return 2*pi if m == 0 else 0 if m == 1 else (real(m)-1)/real(m)*mC(m-2)
def mom(ty: Nat, b: Real, m: Nat) -> Real:
    return mE(b,m) if ty == 0 else (1-(-1)**(m+1))/(real(m)+1) if ty == 1 else mC(m)
def nd(o: Real, p: Nat) -> Real:
    return o + real(p) / 6
def lag(o: Real, p: Nat, n: Nat, m: Nat, ty: Nat, b: Real) -> Real:
    return mom(ty, b, m) if n == 0 else lag(o,p,n-1,m,ty,b) if n-1 == p else (lag(o,p,n-1,m+1,ty,b) - nd(o,n-1)*lag(o,p,n-1,m,ty,b))/(nd(o,p)-nd(o,n-1))

def ql(i: Nat) -> Nat:
    return 0 if i<6 else 1 if i<21 else 2 if i<41 else 3 if i<62 else 4 if i<80 else 5
def qo(i: Nat) -> Nat:
    return i-(0 if i<6 else 6 if i<21 else 21 if i<41 else 41 if i<62 else 62 if i<80 else 80)
def qj(i: Nat) -> Nat:
    return qo(i)%(6-ql(i))
def qk(i: Nat) -> Nat:
    return qo(i)//(6-ql(i))
def qa(i: Nat) -> Nat:
    return (qk(i)-ql(i))+(ql(i)-qk(i))
def qn(i: Nat) -> Real:
    return real(qj(i))+real(ql(i))+1
def leg(m: Nat, z: Real, s: Real, j: Nat) -> Real:
    return prod(2*real(i)+1 for i in range(m)) if j == 0 else (2*real(m)+1)*z*leg(m,z,s,j-1) if j == 1 else ((2*real(j)+2*real(m)-1)*z*leg(m,z,s,j-1)-(real(j)+2*real(m)-1)*s*leg(m,z,s,j-2))/real(j)
def cp(n: Nat, a: Real, b: Real, x: Real, y: Real) -> Real:
    return a if n == 0 else cp(n-1,a*x-b*y,a*y+b*x,x,y)
@table(91)
def nrm(i: Nat) -> Real:
    return sqrt(factorial(qj(i))/factorial(qj(i)+2*ql(i)+1))*sqrt((2*real(ql(i))+1)*factorial(ql(i)-qa(i))/((real(4) if qa(i) == 0 else real(2))*pi*factorial(ql(i)+qa(i))))
def sp(k: Real, i: Nat, r: Real, x: Real, y: Real, z: Real) -> Real:
    return (2*k)**(ql(i)+1)*nrm(i)*(sum((-1)**t*choose(qj(i)+(2*ql(i)+1),t+(2*ql(i)+1))/factorial(t)*(2*k*r)**t for t in range(qj(i)+1))*(leg(qa(i),z,r**2,ql(i)-qa(i))*cp(qa(i),real(1) if ql(i)<=qk(i) else real(0),real(0) if ql(i)<=qk(i) else -1,x,y)))
def so(k: Real, i: Nat, h: Real, c: Real, s: Real, e: Real, x: Real, y: Real, u: Real, v: Real) -> Real:
    return sp(k,i,h*(x+e*y),c*(h*x*y+e*h)-s*u,s*(h*x*y+e*h)+c*u,v)
def hd(a: Nat, b: Nat) -> Real:
    return sqrt((NX(b)-NX(a))**2+(NY(b)-NY(a))**2)/2
def kap(t: Nat) -> Real:
    return 2.06 if t == 0 else 3.5
@table(2,5,5,12)
def w0(t: Nat, a: Nat, b: Nat, p: Nat) -> Real:
    return 0 if a == b else lag(1,p,12,0,0,2*kap(t)*hd(a,b))
@table(3,12)
def w1(t: Nat, p: Nat) -> Real:
    return lag(-1,p,12,0,t,0)
@table(2,5,5,2,91,12,12,12,2)
def sv(t: Nat, a: Nat, b: Nat, e: Nat, i: Nat, p: Nat, q: Nat, r: Nat, z: Nat) -> Real:
    h = hd(a,b)
    x = nd(1,p)
    y = nd(-1,q)
    R = sqrt(h**2*(x**2-1)*(1-y**2))
    s = sqrt(1-nd(-1,r)**2)
    return (w0(t,a,b,p)*w1(1,q)*w1(2,r)*h**2*(x-y)/2 if e == 0 else 1)*so(kap(t),i,h,(NX(b)-NX(a))/(2*h),(NY(b)-NY(a))/(2*h),1 if e == 0 else -1,x,y,R*nd(-1,r),R*(s if z == 0 else -s)) if a<b else 0
@table(2,5,5,91,91)
def ov(t: Nat, a: Nat, b: Nat, i: Nat, j: Nat) -> Real:
    return kap(t)*qn(i)*(sum(sv(t,a,b,0,i,p,q,r,0)*sv(t,a,b,1,j,p,q,r,0)+sv(t,a,b,0,i,p,q,r,1)*sv(t,a,b,1,j,p,q,r,1) for p in range(12) for q in range(12) for r in range(12)) if a<b else real(1) if i == j else real(0))
def GG(t: Nat, i: Nat, j: Nat) -> Real:
    return ov(t,i//91,j//91,i%91,j%91) if i//91<=j//91 else ov(t,j//91,i//91,j%91,i%91)
def mu(t: Nat) -> Real:
    return 1 if t == 0 else 0.53
def dd(t: Nat, i: Nat) -> Real:
    return (7-qn(i%91))/(kap(t)*qn(i%91)**2)/(7*kap(t)*mu(t)-5)
@table(30,455)
def pw(n: Nat, i: Nat) -> Real:
    return (real(1) if i%91 == 0 else real(0)) if n == 0 else dd(0,i)*sum(GG(0,i,j)*pw(n-1,j) for j in range(455))
assert all(psd(455,lambda i,j: (dd(t,i) if i == j else 0)-dd(t,i)*GG(t,i,j)*dd(t,j)+sum(pw(29,i)*pw(29,j) for a in range(1-t))) for t in range(2))

def NB() -> Nat: ...
def cen(i: Nat) -> Nat: ...
def BB(i: Nat, k: Nat) -> Real: ...
def CC(i: Nat, k: Nat) -> Real: ...
@table(NB())
def bx(i: Nat) -> Real:
    return NX(cen(i))+BB(i,1)
@table(NB())
def bY(i: Nat) -> Real:
    return NY(cen(i))+BB(i,2)
@table(5)
def tx(a: Nat) -> Real:
    return NX(a)
@table(5)
def tY(a: Nat) -> Real:
    return NY(a)
hsp = sqrt(pi)/2
def b0(x: Real) -> Real:
    return boys(0,x) if x<0.000001 else hsp*erf(sqrt(x))/sqrt(x)
def pm(i: Nat, j: Nat) -> Real:
    return BB(i,3)*BB(j,3)/(BB(i,3)+BB(j,3))
def py(i: Nat, j: Nat) -> Real:
    return pm(i,j)*((bx(i)-bx(j))**2+(bY(i)-bY(j))**2)
def pS(i: Nat, j: Nat) -> Real:
    return exp(-py(i,j))*sqrt(pi/(BB(i,3)+BB(j,3)))**3

LL = -2.423424473238341067660326686452831
UU = -2.423424473238333419032334493233254
def DD(i: Nat, t: Nat, k: Nat) -> Real: ...
@table(NB())
def dc(i: Nat) -> Real:
    return -LL*CC(i,0)-sum(CC(i,a+1) for a in range(5))
def pv(t: Nat, i: Nat, j: Nat, m: Real, y: Real, S: Real, U: Real, R: Real) -> Real:
    return CC(i,0)*CC(j,0)*(S*(m*(3-2*y)-UU)-U) if t == 0 else 10*S*(CC(i,0)*CC(j,0)*m**2*(15-20*y+4*y**2)+(CC(i,0)*dc(j)+dc(i)*CC(j,0))*(m*(3-2*y))+dc(i)*dc(j))+22.5*(CC(i,0)*CC(j,0)*U+R-S*sum(CC(i,0)*CC(j,a+1)+CC(j,0)*CC(i,a+1) for a in range(5)))-CC(i,0)*CC(j,0)*(S*(m*(3-2*y)-LL)-U)
def rb(t: Nat, i: Nat) -> Real:
    return DD(i,t,0)+DD(i,t,1)+DD(i,t,2)
def row(i: Nat) -> Real:
    @table(i+1)
    def p(j: Nat) -> Real:
        return BB(i,3)+BB(j,3)
    @table(i+1)
    def u(j: Nat) -> Real:
        return (BB(i,3)*bx(i)+BB(j,3)*bx(j))/p(j)
    @table(i+1)
    def v(j: Nat) -> Real:
        return (BB(i,3)*bY(i)+BB(j,3)*bY(j))/p(j)
    @table(i+1,5)
    def z(j: Nat, a: Nat) -> Real:
        return p(j)*((u(j)-tx(a))**2+(v(j)-tY(a))**2)
    @table(i+1,5)
    def b(j: Nat, a: Nat) -> Real:
        return b0(z(j,a))
    @table(i+1)
    def y(j: Nat) -> Real:
        return py(i,j)
    @table(i+1)
    def K(j: Nat) -> Real:
        return 2*pi/p(j)*exp(-y(j))
    @table(i+1)
    def S(j: Nat) -> Real:
        return exp(-y(j))*sqrt(pi/p(j))**3
    def f(t: Nat) -> Real:
        return sum((real(1) if j == i else real(2))*pv(t,i,j,pm(i,j),y(j),S(j),K(j)*sum(b(j,a) for a in range(5)),0 if t == 0 else K(j)*sum(CC(i,a+1)*CC(j,a+1)*(((z(j,a)+1/2)*b(j,a)+exp(-z(j,a))/2)/p(j)) for a in range(5))) for j in range(i+1))-rb(t,i)
    return max(f(0),f(1))
assert all(0<BB(i,3) for i in range(NB()))
assert all(sum(rb(t,i) for i in range(NB()))<0 for t in range(2))
assert all(row(i)<=0 for i in range(NB()))
```

The certificate's arrays, by value or by size: NB = 5000; cen: 5000; BB: 5000 × 4; CC: 5000 × 6; DD: 5000 × 2 × 3.

## Proof

Comments that start with `-->` or `/->` are Lean's own output: what is new in the first goal and its hypotheses before the next tactic, apart from very long entries. In them, … is a subterm that hasn't changed since that goal or hypothesis was last shown.

```lean
-- Left out here: 1155 repetitive declarations (Config, unit, unitOf, …, gto_repulsion).
section
noncomputable section
namespace W
open QM Numerics Finset Real
lemma lag_eq (o b:ℝ) (p ty:ℕ) (L:Polynomial ℝ →ₗ[ℝ] ℝ) (h:∀ m,L (.X^m)=mom ty b m) (n m:ℕ):
 lag o p n m ty b=L (.X^m*Lagrange.basis (range n) (nd o) p):=by
 induction n generalizing m with
 --> ⊢ lag o p 0 m ty b = L (Polynomial.X ^ m * Lagrange.basis (range 0) (nd o) p)
 | zero => rw [lag];/-> ⊢ (if 0 = 0 then mom ty b m else if 0 - 1 = p then lag o p (0 - 1) m ty b else (lag o p (0 - 1) (m + 1) ty b - nd o (0 - 1) * lag o p (0 - 1) m ty b) / (nd o p - nd o (0 - 1))) = … -/ simp [h]
 | succ n ih =>
  --> ih : ∀ (m : ℕ), lag o p n m ty b = L (Polynomial.X ^ m * Lagrange.basis (range n) (nd o) p)
  --> ⊢ lag o p (n + 1) m ty b = L (Polynomial.X ^ m * Lagrange.basis (range (n + 1)) (nd o) p)
  rw [lag];simp only [Nat.add_one_ne_zero,if_false,Nat.add_sub_cancel,ih,Lagrange.basis,range_add_one]
  split_ifs with e
  --> e : n = p
  --> ⊢ L (Polynomial.X ^ m * ∏ j ∈ (range n).erase p, Lagrange.basisDivisor (nd o p) (nd o j)) = L (Polynomial.X ^ m * ∏ j ∈ (insert n (range n)).erase p, Lagrange.basisDivisor (nd o p) (nd o j))
  · subst e;/-> ih : ∀ (m : ℕ), lag o n n m ty b = L (Polynomial.X ^ m * Lagrange.basis (range n) (nd o) n)  ⊢ L (Polynomial.X ^ m * ∏ j ∈ (range n).erase n, Lagrange.basisDivisor (nd o n) (nd o j)) = L (Polynomial.X ^ m * ∏ j ∈ (insert n (range n)).erase n, Lagrange.basisDivisor (nd o n) (nd o j)) -/ simp
  --> e : ¬n = p
  --> ⊢ (L (Polynomial.X ^ (m + 1) * ∏ j ∈ (range n).erase p, Lagrange.basisDivisor (nd o p) (nd o j)) - nd o n * L (Polynomial.X ^ m * ∏ j ∈ (range n).erase p, Lagrange.basisDivisor (nd o p) (nd o j))) / (nd o p - nd o n) = L (Polynomial.X ^ m * ∏ j ∈ (insert n (range n)).erase p, Lagrange.basisDivisor (nd o p) (nd o j))
  · rw [erase_insert_of_ne e,prod_insert (by simp),div_eq_inv_mul]
    --> ⊢ (nd o p - nd o n)⁻¹ * … = L (Polynomial.X ^ m * (Lagrange.basisDivisor (nd o p) (nd o n) * ∏ x ∈ (range n).erase p, Lagrange.basisDivisor (nd o p) (nd o x)))
    have k (a c:ℝ) (P Q):a*(L P-c*L Q)=L (a•(P-c•Q)):=by simp
    rw [k];congr 1;simp only [Lagrange.basisDivisor,Polynomial.smul_eq_C_mul];ring
lemma rule (o b:ℝ) (ty m:ℕ) (hm:m≤11):∑ p∈range 12,lag o p 12 0 ty b*nd o p^m=mom ty b m:=by
 let L:Polynomial ℝ →ₗ[ℝ] ℝ:=Polynomial.lsum fun m=>mom ty b m • LinearMap.id
 have h (m):L (.X^m)=mom ty b m:=by simp [L,Polynomial.X_pow_eq_monomial]
 have e:=Lagrange.eq_interpolate (s:=range 12) (v:=nd o) (f:=.X^m) (by intro a _ c _ h;simpa [nd] using h) (by rw [Polynomial.degree_X_pow,card_range];/-> ⊢ ↑m < ↑12 -/ exact_mod_cast (by omega:m<12))
 --> e : Polynomial.X ^ m = (Lagrange.interpolate (range 12) (nd o)) fun i => Polynomial.eval (nd o i) (Polynomial.X ^ m)
 rw [←h,e,Lagrange.interpolate_apply,map_sum]
 --> ⊢ … = ∑ x ∈ range 12, L (Polynomial.C (Polynomial.eval (nd o x) (Polynomial.X ^ m)) * Lagrange.basis (range 12) (nd o) x)
 refine sum_congr rfl fun p _=>?_
 --> p : ℕ;  x✝ : p ∈ range 12
 --> ⊢ lag o p 12 0 ty b * nd o p ^ m = L (Polynomial.C (Polynomial.eval (nd o p) (Polynomial.X ^ m)) * Lagrange.basis (range 12) (nd o) p)
 rw [←Polynomial.smul_eq_C_mul,map_smul,lag_eq o b p ty L h];/-> ⊢ L (Polynomial.X ^ 0 * Lagrange.basis (range 12) (nd o) p) * nd o p ^ m = Polynomial.eval (nd o p) (Polynomial.X ^ m) • L (Lagrange.basis (range 12) (nd o) p) -/ simp [mul_comm]
lemma iE {b:ℝ} (hb:0<b) (m:ℕ):IntegrableOn (fun x:ℝ=>x^m*exp (-b*x)) (Set.Ioi 1):=by
 simpa using (integrableOn_rpow_mul_exp_neg_mul_rpow (s:=m) (p:=1) (by linarith [m.cast_nonneg (α:=ℝ)]) (by norm_num) hb).mono_set (Set.Ioi_subset_Ioi zero_le_one)
lemma vE {b:ℝ} (hb:0<b) (m:ℕ):∫ x in Set.Ioi (1:ℝ),x^m*exp (-b*x)=mE b m:=by
 have k (m:ℕ):m*(∫ x in Set.Ioi (1:ℝ),x^(m-1)*exp (-b*x))-b*(∫ x in Set.Ioi (1:ℝ),x^m*exp (-b*x))= -exp (-b):=by
  rw [←integral_const_mul,←integral_const_mul,←integral_sub ((iE hb _).const_mul _) ((iE hb _).const_mul _)]
  --> ⊢ ∫ (a : ℝ) in Set.Ioi 1, ↑m * (a ^ (m - 1) * rexp (-b * a)) - b * (a ^ m * rexp (-b * a)) = -rexp (-b)
  refine (integral_Ioi_of_hasDerivAt_of_tendsto' (f:=fun x=>x^m*exp (-b*x)) (m:=0) (fun x _=>?_) (((iE hb _).const_mul _).sub ((iE hb _).const_mul _)) ?_).trans (by simp)
  --> x : ℝ;  x✝ : x ∈ Set.Ici 1
  --> ⊢ HasDerivAt (fun x => x ^ m * rexp (-b * x)) (((fun x => ↑m * (x ^ (m - 1) * rexp (-b * x))) - fun x => b * (x ^ m * rexp (-b * x))) x) x
  · exact ((hasDerivAt_pow m x).mul ((hasDerivAt_id' x).const_mul (-b)).exp).congr_deriv (by simp;/-> ⊢ ↑m * x ^ (m - 1) * rexp (-(b * x)) + -(x ^ m * (rexp (-(b * x)) * b)) = ↑m * (x ^ (m - 1) * rexp (-(b * x))) - b * (x ^ m * rexp (-(b * x))) -/ ring)
  --> ⊢ Filter.Tendsto (fun x => x ^ m * rexp (-b * x)) Filter.atTop (nhds 0)
  · simpa using tendsto_rpow_mul_exp_neg_mul_atTop_nhds_zero m b hb
 induction m with
 --> ⊢ ∫ (x : ℝ) in Set.Ioi 1, x ^ 0 * rexp (-b * x) = mE b 0
 | zero => rw [mE,if_pos rfl,eq_div_iff hb.ne'];have:=k 0;push_cast at this;/-> this : (0 * ∫ (x : ℝ) in Set.Ioi 1, x ^ 0 * rexp (-b * x)) - b * ∫ (x : ℝ) in Set.Ioi 1, x ^ 0 * rexp (-b * x) = -rexp (-b)  ⊢ (∫ (x : ℝ) in Set.Ioi 1, x ^ 0 * rexp (-b * x)) * b = rexp (-b) -/ linarith
 --> ih : ∫ (x : ℝ) in Set.Ioi 1, x ^ m * rexp (-b * x) = mE b m
 --> ⊢ ∫ (x : ℝ) in Set.Ioi 1, x ^ (m + 1) * rexp (-b * x) = mE b (m + 1)
 | succ m ih => rw [mE,if_neg (by omega),eq_div_iff hb.ne'];have:=k (m+1);simp only [Nat.add_sub_cancel,ih] at *;/-> ih : True;  this : ↑(m + 1) * mE b m - b * ∫ (x : ℝ) in Set.Ioi 1, x ^ (m + 1) * rexp (-b * x) = -rexp (-b)  ⊢ (∫ (x : ℝ) in Set.Ioi 1, x ^ (m + 1) * rexp (-b * x)) * b = rexp (-b) + ↑(m + 1) * mE b m -/ linarith
def ang (k l:ℕ):=∫ x in -π..π,cos x^k*sin x^l
lemma a0 (k):ang k 0=mC k ∧ (k%2=1→mC k=0):=by
 simp only [ang,pow_zero,mul_one]
 --> ⊢ ∫ (x : ℝ) in -π..π, cos x ^ k = mC k ∧ (k % 2 = 1 → mC k = 0)
 induction k using Nat.twoStepInduction with
 --> ⊢ ∫ (x : ℝ) in -π..π, cos x ^ 0 = mC 0 ∧ (0 % 2 = 1 → mC 0 = 0)
 | zero => rw [mC];simp;/-> ⊢ π + π = 2 * π -/ ring
 --> ⊢ ∫ (x : ℝ) in -π..π, cos x ^ 1 = mC 1 ∧ (1 % 2 = 1 → mC 1 = 0)
 | one => rw [mC];/-> ⊢ (∫ (x : ℝ) in -π..π, cos x ^ 1 = if 1 = 0 then 2 * π else if 1 = 1 then 0 else (↑1 - 1) / ↑1 * mC (1 - 2)) ∧ (1 % 2 = 1 → (if 1 = 0 then 2 * π else if 1 = 1 then 0 else (↑1 - 1) / ↑1 * mC (1 - 2)) = 0) -/ simp
 | more k ih _ =>
  --> ih : ∫ (x : ℝ) in -π..π, cos x ^ k = mC k ∧ (k % 2 = 1 → mC k = 0)
  --> a✝ : ∫ (x : ℝ) in -π..π, cos x ^ (k + 1) = mC (k + 1) ∧ ((k + 1) % 2 = 1 → mC (k + 1) = 0)
  --> ⊢ ∫ (x : ℝ) in -π..π, cos x ^ (k + 2) = mC (k + 2) ∧ ((k + 2) % 2 = 1 → mC (k + 2) = 0)
  rw [mC,integral_cos_pow,ih.1];constructor
  --> ⊢ (cos π ^ (k + 1) * sin π - cos (-π) ^ (k + 1) * sin (-π)) / (↑k + 2) + (↑k + 1) / (↑k + 2) * mC k = if k + 2 = 0 then 2 * π else if k + 2 = 1 then 0 else (↑(k + 2) - 1) / ↑(k + 2) * mC (k + 2 - 2)
  · simp;left;/-> ⊢ (↑k + 1) / (↑k + 2) = (↑k + 2 - 1) / (↑k + 2) -/ ring
  --> ⊢ (k + 2) % 2 = 1 → (if k + 2 = 0 then 2 * π else if k + 2 = 1 then 0 else (↑(k + 2) - 1) / ↑(k + 2) * mC (k + 2 - 2)) = 0
  · intro h;/-> h : (k + 2) % 2 = 1 -/ simp [ih.2 (by omega)]
def sn (p:ℕ):=√(1-nd (-1) p^2)
lemma ndle {p} (h:p∈range 12):0≤1-nd (-1) p^2:=by
 have:(p:ℝ)<12:=by exact_mod_cast mem_range.1 h
 unfold nd;/-> ⊢ 0 ≤ 1 - (-1 + ↑p / 6) ^ 2 -/ nlinarith [p.cast_nonneg (α:=ℝ)]
lemma a1 (l k):((k+l)%2=1→ang k l=0) ∧ (k+l≤11→ang k l=∑ p∈range 12,lag (-1) p 12 0 2 0*nd (-1) p^k*((sn p^l+(-sn p)^l)/2)):=by
 induction l using Nat.twoStepInduction generalizing k with
 --> ⊢ ((k + 0) % 2 = 1 → ang k 0 = 0) ∧ (k + 0 ≤ 11 → ang k 0 = ∑ p ∈ range 12, lag (-1) p 12 0 2 0 * nd (-1) p ^ k * ((sn p ^ 0 + (-sn p) ^ 0) / 2))
 | zero => rw [(a0 k).1];/-> ⊢ ((k + 0) % 2 = 1 → mC k = 0) ∧ (k + 0 ≤ 11 → mC k = …) -/ exact ⟨(a0 k).2,fun h=>by simp [rule _ _ _ k h,mom]⟩
 | one =>
  --> ⊢ ((k + 1) % 2 = 1 → ang k 1 = 0) ∧ (k + 1 ≤ 11 → ang k 1 = ∑ p ∈ range 12, lag (-1) p 12 0 2 0 * nd (-1) p ^ k * ((sn p ^ 1 + (-sn p) ^ 1) / 2))
  have:ang k 1=0:=by simpa [ang,mul_comm] using integral_sin_pow_odd_mul_cos_pow (a:=-π) (b:=π) 0 k
  simp [this]
 | more l ih _ =>
  --> ih : ∀ (k : ℕ), ((k + l) % 2 = 1 → ang k l = 0) ∧ (k + l ≤ 11 → ang k l = ∑ p ∈ range 12, lag (-1) p 12 0 2 0 * nd (-1) p ^ k * ((sn p ^ l + (-sn p) ^ l) / 2))
  --> a✝ : ∀ (k : ℕ), ((k + (l + 1)) % 2 = 1 → ang k (l + 1) = 0) ∧ (k + (l + 1) ≤ 11 → ang k (l + 1) = ∑ p ∈ range 12, lag (-1) p 12 0 2 0 * nd (-1) p ^ k * ((sn p ^ (l + 1) + (-sn p) ^ (l + 1)) / 2))
  --> ⊢ ((k + (l + 2)) % 2 = 1 → ang k (l + 2) = 0) ∧ (k + (l + 2) ≤ 11 → ang k (l + 2) = ∑ p ∈ range 12, lag (-1) p 12 0 2 0 * nd (-1) p ^ k * ((sn p ^ (l + 2) + (-sn p) ^ (l + 2)) / 2))
  have:ang k (l+2)=ang k l-ang (k+2) l:=by
   unfold ang
   --> ⊢ ∫ (x : ℝ) in -π..π, cos x ^ k * sin x ^ (l + 2) = (∫ (x : ℝ) in -π..π, cos x ^ k * sin x ^ l) - ∫ (x : ℝ) in -π..π, cos x ^ (k + 2) * sin x ^ l
   rw [←intervalIntegral.integral_sub (Continuous.intervalIntegrable (by fun_prop) _ _) (Continuous.intervalIntegrable (by fun_prop) _ _)]
   --> ⊢ … = ∫ (x : ℝ) in -π..π, cos x ^ k * sin x ^ l - cos x ^ (k + 2) * sin x ^ l
   congr 1;ext x;rw [pow_add,sin_sq];/-> x : ℝ  ⊢ cos x ^ k * (sin x ^ l * (1 - cos x ^ 2)) = cos x ^ k * sin x ^ l - cos x ^ (k + 2) * sin x ^ l -/ ring
  rw [this];refine ⟨fun h=>?_,fun h=>?_⟩
  --> h : (k + (l + 2)) % 2 = 1  ⊢ ang k l - ang (k + 2) l = 0
  · rw [(ih _).1 (by omega),(ih _).1 (by omega),sub_self]
  --> h : k + (l + 2) ≤ 11  ⊢ ang k l - ang (k + 2) l = …
  · rw [(ih _).2 (by omega),(ih _).2 (by omega),←sum_sub_distrib]
    --> ⊢ ∑ x ∈ range 12, (lag (-1) x 12 0 2 0 * nd (-1) x ^ k * ((sn x ^ l + (-sn x) ^ l) / 2) - lag (-1) x 12 0 2 0 * nd (-1) x ^ (k + 2) * ((sn x ^ l + (-sn x) ^ l) / 2)) = …
    refine sum_congr rfl fun p hp=>?_
    --> p : ℕ;  hp : p ∈ range 12
    --> ⊢ lag (-1) p 12 0 2 0 * nd (-1) p ^ k * ((sn p ^ l + (-sn p) ^ l) / 2) - lag (-1) p 12 0 2 0 * nd (-1) p ^ (k + 2) * ((sn p ^ l + (-sn p) ^ l) / 2) = …
    have:sn p^2=_:=sq_sqrt (ndle hp)
    --> this : sn p ^ 2 = 1 - nd (-1) p ^ 2
    simp only [pow_add,neg_sq,this];/-> ⊢ … - lag (-1) p 12 0 2 0 * (nd (-1) p ^ k * nd (-1) p ^ 2) * ((sn p ^ l + (-sn p) ^ l) / 2) = lag (-1) p 12 0 2 0 * nd (-1) p ^ k * ((sn p ^ l * (1 - nd (-1) p ^ 2) + (-sn p) ^ l * (1 - nd (-1) p ^ 2)) / 2) -/ ring
abbrev F4:=ℝ→ℝ→ℝ→ℝ→ℝ
inductive Pol (d:ℕ):F4→Prop
 | mon (c:ℝ) (i j k l:ℕ):i+k+l≤d→j+k+l≤d→Pol d fun x y u v=>c*x^i*y^j*u^k*v^l
 | add {f g}:Pol d f→Pol d g→Pol d fun x y u v=>f x y u v+g x y u v
lemma Pol.cg {d f} {g:F4} (h:Pol d f) (e:∀ x y u v,f x y u v=g x y u v):Pol d g:=by
 rwa [←show f=g from by funext x y u v;/-> x y u v : ℝ  ⊢ f x y u v = g x y u v -/ apply e]
lemma Pol.c (d) (c:ℝ):Pol d fun _ _ _ _=>c:=(Pol.mon c 0 0 0 0 (by simp) (by simp)).cg (by simp)
lemma Pol.mul {d e n f g} (h:Pol d f) (k:Pol e g) (hn:d+e≤n):Pol n fun x y u v=>f x y u v*g x y u v:=by
 induction h with
 --> a✝¹ : Pol d f✝;  a✝ : Pol d g✝;  a : Pol n fun x y u v => f✝ x y u v * g x y u v
 --> b : Pol n fun x y u v => g✝ x y u v * g x y u v
 --> ⊢ Pol n fun x y u v => (fun x y u v => f✝ x y u v + g✝ x y u v) x y u v * g x y u v
 | add _ _ a b => exact (a.add b).cg (by intros;/-> x✝ y✝ u✝ v✝ : ℝ  ⊢ f✝ x✝ y✝ u✝ v✝ * g x✝ y✝ u✝ v✝ + g✝ x✝ y✝ u✝ v✝ * g x✝ y✝ u✝ v✝ = … x✝ y✝ u✝ v✝ * g x✝ y✝ u✝ v✝ -/ ring)
 --> c : ℝ;  i j p q : ℕ;  a✝¹ : i + p + q ≤ d;  a✝ : j + p + q ≤ d
 --> ⊢ Pol n fun x y u v => (fun x y u v => c * x ^ i * y ^ j * u ^ p * v ^ q) x y u v * g x y u v
 | mon c i j p q _ _ => induction k with
  --> a✝¹ : Pol e f✝;  a✝ : Pol e g✝
  --> a : Pol n fun x y u v => (fun x y u v => c * x ^ i * y ^ j * u ^ p * v ^ q) x y u v * f✝ x y u v
  --> b : Pol n fun x y u v => (fun x y u v => c * x ^ i * y ^ j * u ^ p * v ^ q) x y u v * g✝ x y u v
  --> ⊢ Pol n fun x y u v => … * (fun x y u v => f✝ x y u v + g✝ x y u v) x y u v
  | add _ _ a b => exact (a.add b).cg (by intros;/-> ⊢ … x✝ y✝ u✝ v✝ * f✝ x✝ y✝ u✝ v✝ + (fun x y u v => c * x ^ i * y ^ j * u ^ p * v ^ q) x✝ y✝ u✝ v✝ * g✝ x✝ y✝ u✝ v✝ = (fun x y u v => c * x ^ i * y ^ j * u ^ p * v ^ q) x✝ y✝ u✝ v✝ * … x✝ y✝ u✝ v✝ -/ ring)
  --> C : ℝ;  I J P Q : ℕ;  a✝¹ : I + P + Q ≤ e;  a✝ : J + P + Q ≤ e
  --> ⊢ Pol n fun x y u v => … * (fun x y u v => C * x ^ I * y ^ J * u ^ P * v ^ Q) x y u v
  | mon C I J P Q _ _ => exact (Pol.mon (c*C) (i+I) (j+J) (p+P) (q+Q) (by omega) (by omega)).cg (by intros;/-> ⊢ c * C * x✝ ^ (i + I) * y✝ ^ (j + J) * u✝ ^ (p + P) * v✝ ^ (q + Q) = … x✝ y✝ u✝ v✝ * … x✝ y✝ u✝ v✝ -/ ring)
lemma Pol.s {d f} (h:Pol d f) (c:ℝ):Pol d fun x y u v=>c*f x y u v:=(Pol.c 0 c).mul h (by omega)
lemma Pol.lin (a b c d e f:ℝ):Pol 1 fun x y u v=>a+b*x+c*y+d*x*y+e*u+f*v:=
 ((((((Pol.c 1 a).add (.mon b 1 0 0 0 (by simp) (by simp))).add (.mon c 0 1 0 0 (by simp) (by simp))).add (.mon d 1 1 0 0 (by simp) (by simp))).add (.mon e 0 0 1 0 (by simp) (by simp))).add (.mon f 0 0 0 1 (by simp) (by simp))).cg (by simp)
lemma Pol.pow {f} (h:Pol 1 f) (n):Pol n fun x y u v=>f x y u v^n:=by
 induction n with
 --> ⊢ Pol 0 fun x y u v => f x y u v ^ 0
 | zero => simpa using Pol.c 0 1
 --> i : Pol n fun x y u v => f x y u v ^ n  ⊢ Pol (n + 1) fun x y u v => f x y u v ^ (n + 1)
 | succ n i => exact (i.mul h le_rfl).cg (by intros;/-> x✝ y✝ u✝ v✝ : ℝ  ⊢ f x✝ y✝ u✝ v✝ ^ n * f x✝ y✝ u✝ v✝ = f x✝ y✝ u✝ v✝ ^ (n + 1) -/ ring)
lemma Pol.sum {d} {f:ℕ→F4} (n) (h:∀ i<n,Pol d (f i)):Pol d fun x y u v=>∑ i∈range n,f i x y u v:=by
 induction n with
 --> h : ∀ i < 0, Pol d (f i)  ⊢ Pol d fun x y u v => ∑ i ∈ range 0, f i x y u v
 | zero => simpa using Pol.c d 0
 --> i : (∀ i < n, Pol d (f i)) → Pol d fun x y u v => ∑ i ∈ range n, f i x y u v
 --> h : ∀ i < n + 1, Pol d (f i)  ⊢ Pol d fun x y u v => ∑ i ∈ range (n + 1), f i x y u v
 | succ n i => simpa only [sum_range_succ] using (i fun j _=>h j (by omega)).add (h n (by omega))
def rh (h x y:ℝ):=√(h^2*(x^2-1)*(1-y^2))
def dom:Set ((ℝ×ℝ)×ℝ):=(Set.Ioi 1 ×ˢ Set.Ioo (-1) 1) ×ˢ Set.Ioo (-π) π
def ig (h b:ℝ) (f:F4) (p:(ℝ×ℝ)×ℝ):=exp (-b*p.1.1)*f p.1.1 p.1.2 (rh h p.1.1 p.1.2*cos p.2) (rh h p.1.1 p.1.2*sin p.2)
def ev (h:ℝ) (f:F4) (x y:ℝ) (r:ℕ):=(f x y (rh h x y*nd (-1) r) (rh h x y*sn r)+f x y (rh h x y*nd (-1) r) (rh h x y* -sn r))/2
def cub (h b:ℝ) (f:F4):=∑ p∈range 12,∑ q∈range 12,∑ r∈range 12,lag 1 p 12 0 0 b*lag (-1) q 12 0 1 0*lag (-1) r 12 0 2 0*ev h f (nd 1 p) (nd (-1) q) r
lemma ruleP (o b:ℝ) (ty) (s:Set ℝ) (w:ℝ→ℝ) (h:∀ i,IntegrableOn (fun x=>x^i*w x) s ∧ ∫ x in s,x^i*w x=mom ty b i) (n i:ℕ) (hn:i+2*n≤11):
 IntegrableOn (fun x=>x^i*(x^2-1)^n*w x) s ∧ ∫ x in s,x^i*(x^2-1)^n*w x=∑ p∈range 12,lag o p 12 0 ty b*(nd o p^i*(nd o p^2-1)^n):=by
 induction n generalizing i with
 --> hn : i + 2 * 0 ≤ 11
 --> ⊢ IntegrableOn (fun x => x ^ i * (x ^ 2 - 1) ^ 0 * w x) s volume ∧ ∫ (x : ℝ) in s, x ^ i * (x ^ 2 - 1) ^ 0 * w x = ∑ p ∈ range 12, lag o p 12 0 ty b * (nd o p ^ i * (nd o p ^ 2 - 1) ^ 0)
 | zero => simpa [rule o b ty i hn] using h i
 | succ n ih =>
  --> ih : ∀ (i : ℕ), i + 2 * n ≤ 11 → IntegrableOn (fun x => x ^ i * (x ^ 2 - 1) ^ n * w x) s volume ∧ ∫ (x : ℝ) in s, x ^ i * (x ^ 2 - 1) ^ n * w x = ∑ p ∈ range 12, lag o p 12 0 ty b * (nd o p ^ i * (nd o p ^ 2 - 1) ^ n)
  --> hn : i + 2 * (n + 1) ≤ 11
  --> ⊢ IntegrableOn (fun x => x ^ i * (x ^ 2 - 1) ^ (n + 1) * w x) s volume ∧ ∫ (x : ℝ) in s, x ^ i * (x ^ 2 - 1) ^ (n + 1) * w x = ∑ p ∈ range 12, lag o p 12 0 ty b * (nd o p ^ i * (nd o p ^ 2 - 1) ^ (n + 1))
  have A:=ih (i+2) (by omega);have B:=ih i (by omega)
  --> A : IntegrableOn (fun x => x ^ (i + 2) * (x ^ 2 - 1) ^ n * w x) s volume ∧ ∫ (x : ℝ) in s, x ^ (i + 2) * (x ^ 2 - 1) ^ n * w x = ∑ p ∈ range 12, lag o p 12 0 ty b * (nd o p ^ (i + 2) * (nd o p ^ 2 - 1) ^ n)
  --> B : IntegrableOn (fun x => x ^ i * (x ^ 2 - 1) ^ n * w x) s volume ∧ ∫ (x : ℝ) in s, x ^ i * (x ^ 2 - 1) ^ n * w x = ∑ p ∈ range 12, lag o p 12 0 ty b * (nd o p ^ i * (nd o p ^ 2 - 1) ^ n)
  rw [show (fun x=>x^i*(x^2-1)^(n+1)*w x)=fun x=>x^(i+2)*(x^2-1)^n*w x-x^i*(x^2-1)^n*w x from by ext;/-> ⊢ x✝ ^ i * (x✝ ^ 2 - 1) ^ (n + 1) * w x✝ = x✝ ^ (i + 2) * (x✝ ^ 2 - 1) ^ n * w x✝ - x✝ ^ i * (x✝ ^ 2 - 1) ^ n * w x✝ -/ ring]
  --> ⊢ IntegrableOn (fun x => x ^ (i + 2) * (x ^ 2 - 1) ^ n * w x - x ^ i * (x ^ 2 - 1) ^ n * w x) s volume ∧ ∫ (x : ℝ) in s, x ^ (i + 2) * (x ^ 2 - 1) ^ n * w x - x ^ i * (x ^ 2 - 1) ^ n * w x = …
  refine ⟨A.1.sub B.1,?_⟩
  --> ⊢ ∫ (x : ℝ) in s, x ^ (i + 2) * (x ^ 2 - 1) ^ n * w x - x ^ i * (x ^ 2 - 1) ^ n * w x = ∑ p ∈ range 12, lag o p 12 0 ty b * (nd o p ^ i * (nd o p ^ 2 - 1) ^ (n + 1))
  rw [integral_sub A.1 B.1,A.2,B.2,←sum_sub_distrib];/-> ⊢ ∑ x ∈ range 12, (lag o x 12 0 ty b * (nd o x ^ (i + 2) * (nd o x ^ 2 - 1) ^ n) - lag o x 12 0 ty b * (nd o x ^ i * (nd o x ^ 2 - 1) ^ n)) = … -/ exact sum_congr rfl fun _ _=>by ring
lemma Pol.ex {f} (hf:Pol 11 f) (h b:ℝ) (hb:0<b):IntegrableOn (ig h b f) dom ∧ ∫ p in dom,ig h b f p=cub h b f:=by
 induction hf with
 | @add f g _ _ A B =>
  --> g : F4;  a✝ : Pol 11 g
  --> A : IntegrableOn (ig h b f) dom volume ∧ ∫ (p : (ℝ × ℝ) × ℝ) in dom, ig h b f p = cub h b f
  --> B : IntegrableOn (ig h b g) dom volume ∧ ∫ (p : (ℝ × ℝ) × ℝ) in dom, ig h b g p = cub h b g
  --> ⊢ IntegrableOn (ig h b fun x y u v => f x y u v + g x y u v) dom volume ∧ ∫ (p : (ℝ × ℝ) × ℝ) in dom, ig h b (fun x y u v => f x y u v + g x y u v) p = cub h b fun x y u v => f x y u v + g x y u v
  rw [show ig h b (fun x y u v=>f x y u v+g x y u v)=fun p=>ig h b f p+ig h b g p from by ext;/-> x✝ : (ℝ × ℝ) × ℝ  ⊢ ig h b (fun x y u v => f x y u v + g x y u v) x✝ = ig h b f x✝ + ig h b g x✝ -/ simp [ig,mul_add]]
  --> ⊢ IntegrableOn (fun p => ig h b f p + ig h b g p) dom volume ∧ ∫ (p : (ℝ × ℝ) × ℝ) in dom, (fun p => ig h b f p + ig h b g p) p = …
  refine ⟨A.1.add B.1,?_⟩
  --> ⊢ ∫ (p : (ℝ × ℝ) × ℝ) in dom, (fun p => ig h b f p + ig h b g p) p = cub h b fun x y u v => f x y u v + g x y u v
  rw [integral_add A.1 B.1,A.2,B.2];simp only [cub,←sum_add_distrib,ev]
  iterate 3 refine sum_congr rfl fun _ _=>?_
  --> x✝⁵ : ℕ;  x✝⁴ : x✝⁵ ∈ range 12;  x✝³ : ℕ;  x✝² : x✝³ ∈ range 12;  x✝¹ : ℕ;  x✝ : x✝¹ ∈ range 12
  --> ⊢ (long)
  ring
 | mon c i j k l hi hj =>
  --> c : ℝ;  i j k l : ℕ;  hi : i + k + l ≤ 11;  hj : j + k + l ≤ 11
  --> ⊢ IntegrableOn (ig h b fun x y u v => c * x ^ i * y ^ j * u ^ k * v ^ l) dom volume ∧ ∫ (p : (ℝ × ℝ) × ℝ) in dom, ig h b (fun x y u v => c * x ^ i * y ^ j * u ^ k * v ^ l) p = cub h b fun x y u v => c * x ^ i * y ^ j * u ^ k * v ^ l
  let G (p:ℝ×ℝ):=p.1^i*exp (-b*p.1)*p.2^j*rh h p.1 p.2^(k+l)
  have ms:MeasurableSet (Set.Ioi (1:ℝ) ×ˢ Set.Ioo (-1:ℝ) 1):=measurableSet_Ioi.prod measurableSet_Ioo
  have io (f:ℝ→ℝ) (a b) (h:Continuous f):IntegrableOn f (Set.Ioo a b):=h.integrableOn_Icc.mono_set Set.Ioo_subset_Icc_self
  rw [show ig h b (fun x y u v=>c*x^i*y^j*u^k*v^l)=fun p=>G p.1*(c*(cos p.2^k*sin p.2^l)) from by ext;simp only [ig,G];/-> x✝ : (ℝ × ℝ) × ℝ  ⊢ rexp (-b * x✝.1.1) * (c * x✝.1.1 ^ i * x✝.1.2 ^ j * (rh h x✝.1.1 x✝.1.2 * cos x✝.2) ^ k * (rh h x✝.1.1 x✝.1.2 * sin x✝.2) ^ l) = x✝.1.1 ^ i * rexp (-b * x✝.1.1) * x✝.1.2 ^ j * rh h x✝.1.1 x✝.1.2 ^ (k + l) * (c * (cos x✝.2 ^ k * sin x✝.2 ^ l)) -/ ring]
  --> ⊢ IntegrableOn (fun p => G p.1 * (c * (cos p.2 ^ k * sin p.2 ^ l))) dom volume ∧ ∫ (p : (ℝ × ℝ) × ℝ) in dom, (fun p => G p.1 * (c * (cos p.2 ^ k * sin p.2 ^ l))) p = …
  constructor
  --> ⊢ IntegrableOn (fun p => G p.1 * (c * (cos p.2 ^ k * sin p.2 ^ l))) dom volume
  · have:IntegrableOn G (Set.Ioi 1 ×ˢ Set.Ioo (-1) 1):=by
     have:=(iE hb (i+(k+l))).mul_prod (io (fun y=>|y|^j*|h|^(k+l)) (-1) 1 (by fun_prop))
     --> this : Integrable (fun z => z.1 ^ (i + (k + l)) * rexp (-b * z.1) * (|z.2| ^ j * |h| ^ (k + l))) ((volume.restrict (Set.Ioi 1)).prod (volume.restrict (Set.Ioo (-1) 1)))
     rw [Measure.prod_restrict] at this
     --> this : Integrable … ((volume.prod volume).restrict (Set.Ioi 1 ×ˢ Set.Ioo (-1) 1))
     refine this.mono' (Continuous.aestronglyMeasurable (by unfold G rh;fun_prop)) (ae_restrict_of_forall_mem ms ?_)
     --> ⊢ ∀ x ∈ Set.Ioi 1 ×ˢ Set.Ioo (-1) 1, ‖G x‖ ≤ x.1 ^ (i + (k + l)) * rexp (-b * x.1) * (|x.2| ^ j * |h| ^ (k + l))
     rintro ⟨x,y⟩ ⟨hx:1<x,_⟩
     --> x y : ℝ;  hx : 1 < x;  right✝ : (x, y).2 ∈ Set.Ioo (-1) 1
     --> ⊢ ‖G (x, y)‖ ≤ (x, y).1 ^ (i + (k + l)) * rexp (-b * (x, y).1) * (|(x, y).2| ^ j * |h| ^ (k + l))
     have x0:0<x:=by linarith
     have:|rh h x y|≤|h| *x:=by
      rw [rh,abs_of_nonneg (sqrt_nonneg _),sqrt_le_left (by positivity),mul_pow,sq_abs,mul_assoc]
      --> ⊢ h ^ 2 * ((x ^ 2 - 1) * (1 - y ^ 2)) ≤ h ^ 2 * x ^ 2
      gcongr;/-> ⊢ (x ^ 2 - 1) * (1 - y ^ 2) ≤ x ^ 2 -/ nlinarith [mul_nonneg (by nlinarith:0≤x^2-1) (sq_nonneg y)]
     simp only [G,norm_mul,norm_pow,norm_eq_abs,abs_exp,abs_of_pos x0]
     --> ⊢ x ^ i * rexp (-b * x) * |y| ^ j * |rh h x y| ^ (k + l) ≤ x ^ (i + (k + l)) * rexp (-b * x) * (|y| ^ j * |h| ^ (k + l))
     grw [this];apply le_of_eq;/-> ⊢ x ^ i * rexp (-b * x) * |y| ^ j * (|h| * x) ^ (k + l) = … -/ ring
    have:=this.mul_prod (io (fun x=>c*(cos x^k*sin x^l)) (-π) π (by fun_prop))
    --> this : Integrable (fun z => G z.1 * (c * (cos z.2 ^ k * sin z.2 ^ l))) ((volume.restrict (Set.Ioi 1 ×ˢ Set.Ioo (-1) 1)).prod (volume.restrict (Set.Ioo (-π) π)))
    rwa [Measure.prod_restrict] at this
  --> ⊢ ∫ (p : (ℝ × ℝ) × ℝ) in dom, (fun p => G p.1 * (c * (cos p.2 ^ k * sin p.2 ^ l))) p = cub h b fun x y u v => c * x ^ i * y ^ j * u ^ k * v ^ l
  refine (setIntegral_prod_mul G (fun x=>c*(cos x^k*sin x^l)) _ _).trans ?_
  --> ⊢ (∫ (x : ℝ × ℝ) in Set.Ioi 1 ×ˢ Set.Ioo (-1) 1, G x ∂volume) * ∫ (y : ℝ) in Set.Ioo (-π) π, c * (cos y ^ k * sin y ^ l) ∂volume = …
  have:∫ x in Set.Ioo (-π) π,cos x^k*sin x^l=ang k l:=by rw [ang,intervalIntegral.integral_of_le (by linarith [pi_pos]),integral_Ioc_eq_integral_Ioo]
  rw [integral_const_mul,this]
  --> ⊢ … * (c * ang k l) = …
  trans (∑ p∈range 12,∑ q∈range 12,lag 1 p 12 0 0 b*lag (-1) q 12 0 1 0*G (nd 1 p,nd (-1) q)/exp (-b*nd 1 p))*(c*ang k l)
  swap
  --> ⊢ (∑ p ∈ range 12, ∑ q ∈ range 12, lag 1 p 12 0 0 b * lag (-1) q 12 0 1 0 * G (nd 1 p, nd (-1) q) / rexp (-b * nd 1 p)) * (c * ang k l) = …
  · rw [(a1 l k).2 (by omega)];simp only [sum_mul];simp only [mul_sum,cub,ev,G]
    iterate 3 refine sum_congr rfl fun _ _=>?_
    --> x✝⁴ : x✝⁵ ∈ range 12;  x✝² : x✝³ ∈ range 12;  x✝ : x✝¹ ∈ range 12  ⊢ (long)
    simp only [mul_pow];field_simp;ring
  --> ⊢ … = (∑ p ∈ range 12, ∑ q ∈ range 12, lag 1 p 12 0 0 b * lag (-1) q 12 0 1 0 * G (nd 1 p, nd (-1) q) / rexp (-b * nd 1 p)) * (c * ang k l)
  obtain ⟨n,e|e⟩:=Nat.even_or_odd' (k+l)
  swap
  --> n : ℕ;  e : k + l = 2 * n + 1
  · simp [(a1 l k).1 (by omega)]
  --> n : ℕ;  e : k + l = 2 * n
  congr 1
  --> ⊢ ∫ (x : ℝ × ℝ) in Set.Ioi 1 ×ˢ Set.Ioo (-1) 1, G x ∂volume = ∑ p ∈ range 12, …
  have g (x y:ℝ) (hx:1≤x) (hy:0≤1-y^2):G (x,y)=(-h^2)^n*((x^i*(x^2-1)^n*exp (-b*x))*(y^j*(y^2-1)^n*1)):=by
   have:0≤x^2-1:=by nlinarith
   simp only [G,rh];rw [e,pow_mul,sq_sqrt (by positivity),show h^2*(x^2-1)*(1-y^2)=(-h^2)*(x^2-1)*(y^2-1) by ring,mul_pow,mul_pow];/-> ⊢ x ^ i * rexp (-b * x) * y ^ j * ((-h ^ 2) ^ n * (x ^ 2 - 1) ^ n * (y ^ 2 - 1) ^ n) = … -/ ring
  have A:=(ruleP 1 b 0 _ _ (fun i=>⟨iE hb i,vE hb i⟩) n i (by omega)).2
  --> A : ∫ (x : ℝ) in Set.Ioi 1, x ^ i * (x ^ 2 - 1) ^ n * rexp (-b * x) = ∑ p ∈ range 12, lag 1 p 12 0 0 b * (nd 1 p ^ i * (nd 1 p ^ 2 - 1) ^ n)
  have B:=(ruleP (-1) 0 1 (Set.Ioo (-1) 1) (fun _=>1) (fun i=>⟨io _ _ _ (by fun_prop),by
   --> hi : i✝ + k + l ≤ 11
   --> g : ∀ (x y : ℝ), 1 ≤ x → 0 ≤ 1 - y ^ 2 → G (x, y) = (-h ^ 2) ^ n * (x ^ i✝ * (x ^ 2 - 1) ^ n * rexp (-b * x) * (y ^ j * (y ^ 2 - 1) ^ n * 1))
   --> A : ∫ (x : ℝ) in Set.Ioi 1, x ^ i✝ * (x ^ 2 - 1) ^ n * rexp (-b * x) = ∑ p ∈ range 12, lag 1 p 12 0 0 b * (nd 1 p ^ i✝ * (nd 1 p ^ 2 - 1) ^ n)
   --> ⊢ ∫ (x : ℝ) in Set.Ioo (-1) 1, x ^ i * 1 = mom 1 0 i
   rw [←integral_Ioc_eq_integral_Ioo,←intervalIntegral.integral_of_le (by norm_num)];simp [mom]⟩) n j (by omega)).2
  --> B : ∫ (x : ℝ) in Set.Ioo (-1) 1, x ^ j * (x ^ 2 - 1) ^ n * 1 = ∑ p ∈ range 12, lag (-1) p 12 0 1 0 * (nd (-1) p ^ j * (nd (-1) p ^ 2 - 1) ^ n)
  rw [setIntegral_congr_fun ms (f:=G) (fun p hp=>g p.1 p.2 (le_of_lt hp.1) (by nlinarith [hp.2.1,hp.2.2])),integral_const_mul,Measure.volume_eq_prod,
   setIntegral_prod_mul (fun x=>x^i*(x^2-1)^n*exp (-b*x)) (fun y:ℝ=>y^j*(y^2-1)^n*1),A,B,sum_mul_sum]
  --> ⊢ (-h ^ 2) ^ n * ∑ i_1 ∈ range 12, ∑ j_1 ∈ range 12, lag 1 i_1 12 0 0 b * (nd 1 i_1 ^ i * (nd 1 i_1 ^ 2 - 1) ^ n) * (lag (-1) j_1 12 0 1 0 * (nd (-1) j_1 ^ j * (nd (-1) j_1 ^ 2 - 1) ^ n)) = …
  simp only [mul_sum]
  --> ⊢ ∑ x ∈ range 12, ∑ i_1 ∈ range 12, (-h ^ 2) ^ n * (lag 1 x 12 0 0 b * (nd 1 x ^ i * (nd 1 x ^ 2 - 1) ^ n) * (lag (-1) i_1 12 0 1 0 * (nd (-1) i_1 ^ j * (nd (-1) i_1 ^ 2 - 1) ^ n))) = …
  refine sum_congr rfl fun p _=>sum_congr rfl fun q hq=>?_
  --> p : ℕ;  x✝ : p ∈ range 12;  q : ℕ;  hq : q ∈ range 12
  --> ⊢ (-h ^ 2) ^ n * (lag 1 p 12 0 0 b * (nd 1 p ^ i * (nd 1 p ^ 2 - 1) ^ n) * (lag (-1) q 12 0 1 0 * (nd (-1) q ^ j * (nd (-1) q ^ 2 - 1) ^ n))) = …
  rw [g _ _ (by simp [nd];positivity) (ndle hq)];/-> ⊢ … = … * ((-h ^ 2) ^ n * (nd 1 p ^ i * (nd 1 p ^ 2 - 1) ^ n * rexp (-b * nd 1 p) * (nd (-1) q ^ j * (nd (-1) q ^ 2 - 1) ^ n * 1))) / rexp (-b * nd 1 p) -/ field_simp
end W
end
end

-- Module Gap
def Gap.Facts : Prop :=
  (∀ «t» : ℕ, «t» < (2 : ℕ) → (Numerics.psd (455 : ℕ) fun «i» «j» : ℕ => (((if («i» = «j») then (Numerics.«dd» «t» «i») else (0 : ℝ)) - (((Numerics.«dd» «t» «i») * (Numerics.«GG» «t» «i» «j»)) * (Numerics.«dd» «t» «j»))) + (∑ «a» ∈ Finset.range ((1 : ℕ) - «t»), ((Numerics.«pw» (29 : ℕ) «i») * (Numerics.«pw» (29 : ℕ) «j»)))))) ∧
  True
section
noncomputable section
namespace W
open QM Numerics Finset Real
def nu (a:ℕ):Space:=!₂[NX a,NY a,0]
def qq (i:ℕ):ℕ×ℤ×ℕ:=(ql i,(qk i:ℤ)-ql i,qj i)
lemma qim:hydrogenShells 6=(range 91).image qq:=by decide +kernel
lemma qinj:∀ i<91,∀ j<91,(qq i=qq j↔i=j):=by decide +kernel
lemma qok:∀ i<91,qa i≤ql i ∧ qj i+ql i≤5:=by decide +kernel
lemma qmem {i} (h:i<91):qq i∈hydrogenShells 6:=qim ▸ mem_image_of_mem _ (mem_range.2 h)
lemma leg_eq (m z s j):leg m z s j=legendreFactor m z s j:=by
 induction j using Nat.twoStepInduction with
 | zero => rw [leg];simp [legendreFactor]
 | one => rw [leg,leg];simp [legendreFactor]
 | more j a b => rw [leg];simp [legendreFactor,a,b];ring
lemma cp_eq (n) (a b x y:ℝ):cp n a b x y=((⟨a,b⟩:ℂ)*(x+y*Complex.I)^n).re:=by
 induction n generalizing a b with
 | zero => rw [cp];simp
 | succ n i => rw [cp];simp [i,pow_succ];ring
lemma sp_eq (k) {i} (h:i<91) (x:Space):sturmian k (qq i) x=sp k i ‖x‖ (x 0) (x 1) (x 2)*exp (-k*‖x‖):=by
 have e:((qk i:ℤ)-ql i).natAbs=qa i:=by unfold qa;/-> ⊢ (↑(qk i) - ↑(ql i)).natAbs = qk i - ql i + (ql i - qk i) -/ omega
 have f:((qk i:ℤ)-ql i=0)↔qa i=0:=by omega
 have g:(if 0≤(qk i:ℤ)-ql i then 1 else -Complex.I)=⟨if ql i≤qk i then 1 else 0,if ql i≤qk i then 0 else -1⟩:=by
  by_cases h:ql i≤qk i <;> simp [h,Complex.ext_iff]
 refine (sturmian_eq (Hydrogen.valid (qmem h)) k x).trans ?_
 --> ⊢ (2 * k) ^ ((qq i).1 + 1) * √(↑(qj i).factorial / ↑(qj i + 2 * (qq i).1 + 1).factorial) * laguerre (qj i) (2 * (qq i).1 + 1) (2 * k * ‖x‖) * solidHarmonic (qq i).1 (qq i).2.1 x * rexp (-k * ‖x‖) = …
 simp only [qq,solidHarmonic,e,f,g,sp,nrm,leg_eq,cp_eq,laguerre]
 erw [g];push_cast;ring
lemma pleg {z r} (hz:Pol 1 z) (hr:Pol 1 r) (m j):Pol j fun x y u v=>leg m (z x y u v) (r x y u v^2) j:=by
 simp only [leg_eq]
 --> ⊢ Pol j fun x y u v => legendreFactor m (z x y u v) (r x y u v ^ 2) j
 induction j using Nat.twoStepInduction with
 --> ⊢ Pol 0 fun x y u v => legendreFactor m (z x y u v) (r x y u v ^ 2) 0
 | zero => exact Pol.c _ _
 --> ⊢ Pol 1 fun x y u v => legendreFactor m (z x y u v) (r x y u v ^ 2) 1
 | one => exact (hz.s _).mul (Pol.c 0 _) le_rfl
 --> a : Pol j fun x y u v => legendreFactor m (z x y u v) (r x y u v ^ 2) j
 --> b : Pol (j + 1) fun x y u v => legendreFactor m (z x y u v) (r x y u v ^ 2) (j + 1)
 --> ⊢ Pol (j + 2) fun x y u v => legendreFactor m (z x y u v) (r x y u v ^ 2) (j + 2)
 | more j a b => exact ((((hz.mul b (n:=j+2) (by omega)).s (2*j+2*m+3)).add (((hr.pow 2).mul a (by omega)).s (-(j+2*m+1)))).s (1/(j+2))).cg (by intros;rw [legendreFactor];/-> x✝ y✝ u✝ v✝ : ℝ  ⊢ (long) -/ ring)
lemma pcp {f g} (hf:Pol 1 f) (hg:Pol 1 g) (n a b):Pol n fun x y u v=>cp n a b (f x y u v) (g x y u v):=by
 induction n generalizing a b with
 --> ⊢ Pol 0 fun x y u v => cp 0 a b (f x y u v) (g x y u v)
 | zero => simpa [cp_eq] using Pol.c 0 a
 --> i : ∀ (a b : ℝ), Pol n fun x y u v => cp n a b (f x y u v) (g x y u v)
 --> ⊢ Pol (n + 1) fun x y u v => cp (n + 1) a b (f x y u v) (g x y u v)
 | succ n i => exact (((i a b).mul hf le_rfl).add ((i (-b) a).mul hg le_rfl)).cg (by intros;simp [cp_eq,pow_succ];ring)
lemma pso (k h c s e) {i} (hi:i<91):Pol 5 (so k i h c s e):=by
 have R:Pol 1 fun x y _ _=>h*(x+e*y):=(Pol.lin 0 h (h*e) 0 0 0).cg (by intros;/-> ⊢ 0 + h * x✝ + h * e * y✝ + 0 * x✝ * y✝ + 0 * u✝ + 0 * v✝ = h * (x✝ + e * y✝) -/ ring)
 --> R : Pol 1 fun x y x_1 x_2 => h * (x + e * y)
 have X:Pol 1 fun x y u _=>c*(h*x*y+e*h)-s*u:=(Pol.lin (c*e*h) 0 0 (c*h) (-s) 0).cg (by intros;/-> ⊢ c * e * h + 0 * x✝ + 0 * y✝ + c * h * x✝ * y✝ + -s * u✝ + 0 * v✝ = c * (h * x✝ * y✝ + e * h) - s * u✝ -/ ring)
 --> X : Pol 1 fun x y u x_1 => c * (h * x * y + e * h) - s * u
 have Y:Pol 1 fun x y u _=>s*(h*x*y+e*h)+c*u:=(Pol.lin (s*e*h) 0 0 (s*h) c 0).cg (by intros;/-> ⊢ s * e * h + 0 * x✝ + 0 * y✝ + s * h * x✝ * y✝ + c * u✝ + 0 * v✝ = s * (h * x✝ * y✝ + e * h) + c * u✝ -/ ring)
 --> Y : Pol 1 fun x y u x_1 => s * (h * x * y + e * h) + c * u
 have Z:Pol 1 fun _ _ _ v=>v:=(Pol.lin 0 0 0 0 0 1).cg (by intros;/-> ⊢ 0 + 0 * x✝ + 0 * y✝ + 0 * x✝ * y✝ + 0 * u✝ + 1 * v✝ = v✝ -/ ring)
 --> Z : Pol 1 fun x x_1 x_2 v => v
 have:=qok i hi
 --> this : qa i ≤ ql i ∧ qj i + ql i ≤ 5
 unfold so sp
 --> ⊢ Pol 5 fun x y u v => (2 * k) ^ (ql i + 1) * nrm i * ((∑ t ∈ range (qj i + 1), (-1) ^ t * ↑((qj i + (2 * ql i + 1)).choose (t + (2 * ql i + 1))) / ↑t.factorial * (2 * k * (h * (x + e * y))) ^ t) * (leg (qa i) v ((h * (x + e * y)) ^ 2) (ql i - qa i) * cp (qa i) (if ql i ≤ qk i then 1 else 0) (if ql i ≤ qk i then 0 else -1) (c * (h * x * y + e * h) - s * u) (s * (h * x * y + e * h) + c * u)))
 refine Pol.s (Pol.mul (d:=qj i) (e:=ql i) ?_ ((pleg Z R _ _).mul (pcp X Y _ _ _) (by omega)) this.2) _
 --> ⊢ Pol (qj i) fun x y u v => ∑ t ∈ range (qj i + 1), …
 exact Pol.sum _ fun t ht=>(Pol.c 0 _).mul ((R.s _).pow t) (by omega)
lemma nsq (x:Space):‖x‖^2=x 0^2+x 1^2+x 2^2:=by simp [EuclideanSpace.norm_sq_eq,Fin.sum_univ_three]
lemma two {k h c s:ℝ} (hk:0<k) (hh:0<h) (cs:c^2+s^2=1) (A B:Space) (ab:B=A+!₂[2*h*c,2*h*s,0]) {i j} (hi:i<91) (hj:j<91):
 ∫ x,sturmian k (qq i) (x-A)/‖x-A‖*sturmian k (qq j) (x-B)=cub h (2*k*h) fun x y u v=>h^2*(x-y)*(so k i h c s 1 x y u v*so k j h c s (-1) x y u v):=by
 have P:Pol 1 fun x y _ _=>h^2*(x-y):=(Pol.lin 0 (h^2) (-h^2) 0 0 0).cg (by intros;/-> ⊢ 0 + h ^ 2 * x✝ + -h ^ 2 * y✝ + 0 * x✝ * y✝ + 0 * u✝ + 0 * v✝ = h ^ 2 * (x✝ - y✝) -/ ring)
 --> P : Pol 1 fun x y x_1 x_2 => h ^ 2 * (x - y)
 rw [←((P.mul ((pso k h c s 1 hi).mul (pso k h c s (-1) hj) le_rfl) le_rfl).ex h _ (by positivity)).2]
 --> ⊢ … = ∫ (p : (ℝ × ℝ) × ℝ) in dom, ig h (2 * k * h) (fun x y u v => …) p
 let L:Space→ₗᵢ[ℝ]Space:=⟨⟨⟨fun x=>!₂[c*x 2-s*x 0,s*x 2+c*x 0,x 1],by intro x y;ext t;fin_cases t <;> simp <;> ring⟩,by intro x y;ext t;fin_cases t <;> simp <;> ring⟩,by
  --> ⊢ ∀ (x : Space), ‖{ toFun := fun x => !₂[c * x.ofLp 2 - s * x.ofLp 0, s * x.ofLp 2 + c * x.ofLp 0, x.ofLp 1], map_add' := ⋯, map_smul' := ⋯ } x‖ = ‖x‖
  intro x;rw [←sq_eq_sq₀ (norm_nonneg _) (norm_nonneg _),nsq,nsq];simp;/-> x : Space  ⊢ (c * x.ofLp 2 - s * x.ofLp 0) ^ 2 + (s * x.ofLp 2 + c * x.ofLp 0) ^ 2 + x.ofLp 1 ^ 2 = x.ofLp 0 ^ 2 + x.ofLp 1 ^ 2 + x.ofLp 2 ^ 2 -/ linear_combination (x 0^2+x 2^2)*cs⟩
 obtain ⟨R,hR⟩:∃ R:Space≃ₗᵢ[ℝ]Space,∀ x,R x=!₂[c*x 2-s*x 0,s*x 2+c*x 0,x 1]:=⟨L.toLinearIsometryEquiv rfl,fun _=>rfl⟩
 rw [←integral_add_right_eq_self _ (A+R (h•unit 2)),←R.measurePreserving.integral_comp R.toHomeomorph.measurableEmbedding]
 --> ⊢ ∫ (x : Space), sturmian k (qq i) (R x + (A + R (h • unit 2)) - A) / ‖R x + (A + R (h • unit 2)) - A‖ * sturmian k (qq j) (R x + (A + R (h • unit 2)) - B) ∂volume = …
 have e1 (x):R x+(A+R (h•unit 2))-A=R (x+h•unit 2):=by rw [map_add];/-> ⊢ R x + (A + R (h • unit 2)) - A = R x + R (h • unit 2) -/ abel
 have e2 (x):R x+(A+R (h•unit 2))-B=R (x-h•unit 2):=by simp only [ab,hR];ext t;/-> t : Fin 3  ⊢ (!₂[c * x.ofLp 2 - s * x.ofLp 0, s * x.ofLp 2 + c * x.ofLp 0, x.ofLp 1] + (A + !₂[c * (h • unit 2).ofLp 2 - s * (h • unit 2).ofLp 0, s * (h • unit 2).ofLp 2 + c * (h • unit 2).ofLp 0, (h • unit 2).ofLp 1]) - (A + !₂[2 * h * c, 2 * h * s, 0])).ofLp t = !₂[c * (x - h • unit 2).ofLp 2 - s * (x - h • unit 2).ofLp 0, s * (x - h • unit 2).ofLp 2 + c * (x - h • unit 2).ofLp 0, (x - h • unit 2).ofLp 1].ofLp t -/ fin_cases t <;> simp [unit] <;> ring
 simp only [e1,e2]
 --> ⊢ ∫ (x : Space), sturmian k (qq i) (R (x + h • unit 2)) / ‖R (x + h • unit 2)‖ * sturmian k (qq j) (R (x - h • unit 2)) ∂volume = …
 have m1:=(trial_sturmian hk (qmem hi)).rapid.measurable
 --> m1 : Measurable (sturmian k (qq i))
 have m2:=(trial_sturmian hk (qmem hj)).rapid.measurable
 --> m2 : Measurable (sturmian k (qq j))
 have m3:=R.continuous.measurable
 --> m3 : Measurable ⇑R
 rw [(Transforms.spheroidal hh _ (by fun_prop)).integral]
 --> ⊢ (∫ (p : (ℝ × ℝ) × ℝ) in (Set.Ioi 1 ×ˢ Set.Ioo (-1) 1) ×ˢ Set.Ioo (-π) π, match p with | ((ξ, η), φ) => h ^ 3 * (ξ ^ 2 - η ^ 2) * (sturmian k (qq i) (R (spheroidalPoint h ξ η φ + h • unit 2)) / ‖R (spheroidalPoint h ξ η φ + h • unit 2)‖ * sturmian k (qq j) (R (spheroidalPoint h ξ η φ - h • unit 2)))) = …
 refine setIntegral_congr_fun ((measurableSet_Ioi.prod measurableSet_Ioo).prod measurableSet_Ioo) ?_
 --> ⊢ Set.EqOn (fun p => …) (ig h (2 * k * h) fun x y u v => …) ((Set.Ioi 1 ×ˢ Set.Ioo (-1) 1) ×ˢ Set.Ioo (-π) π)
 rintro ⟨⟨x,y⟩,p⟩ ⟨⟨hx:1<x,hy:y∈Set.Ioo _ _⟩,_⟩
 --> p x y : ℝ;  right✝ : ((x, y), p).2 ∈ Set.Ioo (-π) π;  hx : 1 < x;  hy : y ∈ Set.Ioo (-1) 1
 --> ⊢ … ((x, y), p) = ig h (2 * k * h) (fun x y u v => …) ((x, y), p)
 have d:=spheroidalPoint_dist hh hx hy p
 --> d : ‖spheroidalPoint h x y p + h • unit 2‖ = h * (x + y) ∧ ‖spheroidalPoint h x y p - h • unit 2‖ = h * (x - y)
 have:0<x+y:=by linarith [hy.1]
 simp only [sp_eq k hi,sp_eq k hj,R.norm_map,d.1,d.2,ig]
 rw [show -(2*k*h)*x= -k*(h*(x+y))+ -k*(h*(x-y)) by ring,exp_add]
 simp only [hR];simp [so,rh,spheroidalPoint,unit,←sub_eq_add_neg]
 field_simp;ring
lemma lapRY (F G H:ℝ→ℝ) (h1:∀ r,HasDerivAt F (G r) r) (h2:∀ r,HasDerivAt G (H r) r) {l:ℕ} {m:ℤ} (hm:m∈Icc (-l:ℤ) l) {x:Space} (hx:x≠0):
 lap (fun x=>F ‖x‖*solidHarmonic l m x) x=(H ‖x‖+(2*l+2)/‖x‖*G ‖x‖)*solidHarmonic l m x:=by
 have E:=pd_solidHarmonic hm x;have L:=lap_solidHarmonic l m x
 --> E : ∑ k, x.ofLp k * pd (unit k) (solidHarmonic l m) x = ↑l * solidHarmonic l m x
 --> L : lap (solidHarmonic l m) x = 0
 have sm:ContDiff ℝ (⊤:ℕ∞) (solidHarmonic l m):=by fun_prop
 generalize solidHarmonic l m=Y at *
 --> Y : Space → ℝ;  E : ∑ k, x.ofLp k * pd (unit k) Y x = ↑l * Y x;  L : lap Y x = 0
 --> sm : ContDiff ℝ (↑⊤) Y  ⊢ lap (fun x => F ‖x‖ * Y x) x = (H ‖x‖ + (2 * ↑l + 2) / ‖x‖ * G ‖x‖) * Y x
 have dY:Differentiable ℝ Y:=sm.differentiable (by simp)
 have dP (v):Differentiable ℝ (pd v Y):=((sm.fderiv_right (m:=1) (by decide)).clm_apply contDiff_const).differentiable (by simp)
 have dF:Differentiable ℝ F:=fun r=>(h1 r).differentiableAt
 have dn {y:Space} (h:y≠0):DifferentiableAt ℝ (fun y:Space=>‖y‖) y:=differentiableAt_id.norm ℝ h
 have pn (k) {y:Space} (h:y≠0):pd (unit k) (fun y=>‖y‖) y=y k/‖y‖:=by simpa using pd_norm k h
 have r0:=norm_ne_zero_iff.2 hx
 --> r0 : ‖x‖ ≠ 0
 have K (k):pd (unit k) (pd (unit k) fun x=>F ‖x‖*Y x) x=(H ‖x‖*‖x‖-G ‖x‖)/‖x‖^3*Y x*x k^2+G ‖x‖/‖x‖*Y x+2*G ‖x‖/‖x‖*(x k*pd (unit k) Y x)+F ‖x‖*pd (unit k) (pd (unit k) Y) x:=by
  have e:pd (unit k) (fun x=>F ‖x‖*Y x)=ᶠ[nhds x] fun y=>G ‖y‖/‖y‖*(y k*Y y)+F ‖y‖*pd (unit k) Y y:=by
   filter_upwards [eventually_ne_nhds hx] with y hy
   --> y : Space;  hy : y ≠ 0
   --> ⊢ pd (unit k) (fun x => F ‖x‖ * Y x) y = G ‖y‖ / ‖y‖ * (y.ofLp k * Y y) + F ‖y‖ * pd (unit k) Y y
   rw [pd_mul (f:=fun y=>F ‖y‖) ((dF _).comp y (dn hy)) (dY y),pd_comp (h1 _) (dn hy),pn k hy];/-> ⊢ G ‖y‖ * (y.ofLp k / ‖y‖) * Y y + F ‖y‖ * pd (unit k) Y y = … -/ ring
  have g:HasDerivAt (fun r=>G r/r) _ ‖x‖:=(h2 _).div (hasDerivAt_id' _) r0
  --> g : HasDerivAt (fun r => G r / r) ((H ‖x‖ * ‖x‖ - G ‖x‖ * 1) / ‖x‖ ^ 2) ‖x‖
  have a:DifferentiableAt ℝ (fun y:Space=>G ‖y‖/‖y‖) x:=g.differentiableAt.comp x (dn hx)
  have b:DifferentiableAt ℝ (fun y:Space=>F ‖y‖) x:=(dF _).comp x (dn hx)
  have c:DifferentiableAt ℝ (fun y:Space=>y k*Y y) x:=by fun_prop
  rw [pd,e.fderiv_eq,←pd,pd_add (a.fun_mul c) (b.fun_mul (dP _ x)),pd_mul a c,pd_mul b (dP _ x),pd_mul (by fun_prop) (dY x),pd_comp (h1 _) (dn hx),pd_comp (f:=fun y:Space=>‖y‖) g (dn hx),pn k hx,pd_coord]
  --> ⊢ (H ‖x‖ * ‖x‖ - G ‖x‖ * 1) / ‖x‖ ^ 2 * (x.ofLp k / ‖x‖) * (x.ofLp k * Y x) + G ‖x‖ / ‖x‖ * ((if k = k then 1 else 0) * Y x + x.ofLp k * pd (unit k) Y x) + (G ‖x‖ * (x.ofLp k / ‖x‖) * pd (unit k) Y x + …) = (H ‖x‖ * ‖x‖ - G ‖x‖) / ‖x‖ ^ 3 * Y x * x.ofLp k ^ 2 + G ‖x‖ / ‖x‖ * Y x + 2 * G ‖x‖ / ‖x‖ * (x.ofLp k * pd (unit k) Y x) + F ‖x‖ * pd (unit k) (pd (unit k) Y) x
  simp [unit];field_simp;ring
 unfold lap at *
 --> L : ∑ k, pd (unit k) (pd (unit k) Y) x = 0
 --> ⊢ ∑ k, pd (unit k) (pd (unit k) fun x => F ‖x‖ * Y x) x = (H ‖x‖ + (2 * ↑l + 2) / ‖x‖ * G ‖x‖) * Y x
 simp only [K,sum_add_distrib,←mul_sum,E,L]
 --> ⊢ (H ‖x‖ * ‖x‖ - G ‖x‖) / ‖x‖ ^ 3 * Y x * ∑ i, x.ofLp i ^ 2 + G ‖x‖ / ‖x‖ * ∑ i, Y x + 2 * G ‖x‖ / ‖x‖ * (↑l * Y x) + F ‖x‖ * 0 = …
 simp only [Fin.sum_univ_three,←nsq];field_simp;/-> ⊢ Y x * (H ‖x‖ * ‖x‖ - G ‖x‖ + G ‖x‖ * (1 + 1 + 1) + G ‖x‖ * 2 * ↑l) + ‖x‖ * F ‖x‖ * 0 = Y x * (H ‖x‖ * ‖x‖ + G ‖x‖ * 2 * (↑l + 1)) -/ ring
lemma seq (k:ℝ) {l j:ℕ} {m:ℤ} (hm:m∈Icc (-l:ℤ) l) {x:Space} (hx:x≠0):
 -lap (sturmian k (l,m,j)) x/2+k^2/2*sturmian k (l,m,j) x=k*(j+l+1)*(sturmian k (l,m,j) x/‖x‖):=by
 obtain ⟨C,hC⟩:∃ C,C=(2*k)^(l+1)*√(j.factorial/(j+2*l+1).factorial):=⟨_,rfl⟩
 let F (P:Polynomial ℝ) (r:ℝ):=C*(P.eval (2*k*r)*exp (-k*r))
 have d (P r):HasDerivAt (F P) (F ((2*k)•P.derivative-k•P) r) r:=
  ((((P.hasDerivAt _).comp r ((hasDerivAt_id' r).const_mul (2*k))).mul ((hasDerivAt_id' r).const_mul (-k)).exp).const_mul C).congr_deriv (by simp only [F,Polynomial.eval_sub,Polynomial.eval_smul,smul_eq_mul,Function.comp];/-> P : Polynomial ℝ;  r : ℝ  ⊢ C * (Polynomial.eval (2 * k * r) (Polynomial.derivative P) * (2 * k * 1) * rexp (-k * r) + Polynomial.eval (2 * k * r) P * (rexp (-k * r) * (-k * 1))) = C * ((2 * k * Polynomial.eval (2 * k * r) (Polynomial.derivative P) - k * Polynomial.eval (2 * k * r) P) * rexp (-k * r)) -/ ring)
 have e:sturmian k (l,m,j)=fun x=>F (Radial.poly j (2*l+1)) ‖x‖*solidHarmonic l m x:=by
  ext x;rw [sturmian_eq hm,Radial.laguerre_eq,←hC];simp only [F];/-> hx : x✝ ≠ 0  ⊢ C * Polynomial.eval (2 * k * ‖x‖) (Radial.poly j (2 * l + 1)) * solidHarmonic l m x * rexp (-k * ‖x‖) = C * (Polynomial.eval (2 * k * ‖x‖) (Radial.poly j (2 * l + 1)) * rexp (-k * ‖x‖)) * solidHarmonic l m x -/ ring
 rw [e,lapRY _ _ _ (d _) (d _) hm hx]
 have o:=Radial.ode j (2*l+1) (2*k*‖x‖)
 --> o : 2 * k * ‖x‖ * Polynomial.eval (2 * k * ‖x‖) (Polynomial.derivative (Polynomial.derivative (Radial.poly j (2 * l + 1)))) + (↑(2 * l + 1) + 1 - 2 * k * ‖x‖) * Polynomial.eval (2 * k * ‖x‖) (Polynomial.derivative (Radial.poly j (2 * l + 1))) + ↑j * Polynomial.eval (2 * k * ‖x‖) (Radial.poly j (2 * l + 1)) = 0
 --> ⊢ (long)
 have r0:=norm_ne_zero_iff.2 hx
 --> r0 : ‖x‖ ≠ 0  ⊢ (long)
 simp only [F,map_sub,map_smul,Polynomial.eval_sub,Polynomial.eval_smul,smul_eq_mul];push_cast at o
 --> o : … + (2 * ↑l + 1 + 1 - 2 * k * ‖x‖) * … + … = 0  ⊢ (long)
 linear_combination (norm:=skip) (-k*C*exp (-k*‖x‖)*solidHarmonic l m x/‖x‖)*o
 field_simp;ring
def Q (k:ℝ):=form₁ fun _=>k^2/2
lemma QF (k):IsForm Trial (Q k):=(isL2Form_form₁ (by fun_prop)).toIsForm
def St (k:ℝ) (a i:ℕ) (x:Space):=sturmian k (qq i) (x-nu a)
lemma tS {k:ℝ} (hk:0<k) (a) {i} (hi:i<91):Trial (St k a i):=by
 have:=trial_sturmian hk (qmem hi);unfold St;/-> this : Trial (sturmian k (qq i))  ⊢ Trial fun x => sturmian k (qq i) (x - nu a) -/ fun_prop
lemma QS {k:ℝ} (hk:0<k) (a) {i} (hi:i<91) {f} (hf:Trial f):Q k (St k a i) f=k*qn i*∫ x,St k a i x/‖x-nu a‖*f x:=by
 have t:=tS hk a hi
 --> t : Trial (St k a i)
 have v:=Hydrogen.valid (qmem hi)
 --> v : (qq i).2.1 ∈ Icc (-↑(qq i).1) ↑(qq i).1
 rw [Q,green₁ (h:=fun x=>k*qn i*(St k a i x/‖x-nu a‖)) [nu a] (by fun_prop) t hf (by fun_prop),←integral_const_mul]
 --> ⊢ ∫ (x : Space), k * qn i * (St k a i x / ‖x - nu a‖) * f x = ∫ (a_1 : Space), k * qn i * (St k a i a_1 / ‖a_1 - nu a‖ * f a_1)
 · simp only [mul_assoc]
 --> ⊢ ∀ x ∉ [nu a], ContDiffAt ℝ 2 (St k a i) x
 · intro x hx
   --> x : Space;  hx : x ∉ [nu a]
   have n:ContDiffAt ℝ 2 (fun y=>‖y-nu a‖) x:=ContDiffAt.norm ℝ (by fun_prop) (by simpa [sub_eq_zero] using hx)
   have s:ContDiff ℝ 2 (solidHarmonic (qq i).1 (qq i).2.1):=ContDiff.of_le (n:=(⊤:ℕ∞)) (by fun_prop) (by decide)
   rw [show St k a i=_ from funext fun x=>sturmian_eq (j:=qj i) v k (x-nu a)]
   --> ⊢ ContDiffAt ℝ 2 (fun x => (2 * k) ^ ((qq i).1 + 1) * √(↑(qj i).factorial / ↑(qj i + 2 * (qq i).1 + 1).factorial) * laguerre (qj i) (2 * (qq i).1 + 1) (2 * k * ‖x - nu a‖) * solidHarmonic (qq i).1 (qq i).2.1 (x - nu a) * rexp (-k * ‖x - nu a‖)) x
   unfold laguerre;/-> ⊢ ContDiffAt ℝ 2 (fun x => (… * ∑ i_1 ∈ range (qj i + 1), (-1) ^ i_1 * ↑((qj i + (2 * (qq i).1 + 1)).choose (i_1 + (2 * (qq i).1 + 1))) / ↑i_1.factorial * (2 * k * ‖x - nu a‖) ^ i_1) * … * rexp (-k * ‖x - nu a‖)) x -/ fun_prop (disch:=simpa [sub_eq_zero] using hx)
 --> ⊢ ∀ x ∉ [nu a], -lap (St k a i) x / 2 + k ^ 2 / 2 * St k a i x = k * qn i * (St k a i x / ‖x - nu a‖)
 · intro x hx
   --> x : Space;  hx : x ∉ [nu a]
   have e (f:Space→ℝ) (v):pd v (fun y=>f (y-nu a))=fun y=>pd v f (y-nu a):=funext fun _=>pd_translate _
   unfold St lap;simp only [e]
   --> ⊢ (-∑ x_1, pd (unit x_1) (pd (unit x_1) (sturmian k (qq i))) (x - nu a)) / 2 + k ^ 2 / 2 * sturmian k (qq i) (x - nu a) = k * qn i * (sturmian k (qq i) (x - nu a) / ‖x - nu a‖)
   exact seq k v (by simpa [sub_eq_zero] using hx)
lemma kp (t):0<kap t:=by unfold kap;/-> ⊢ 0 < if t = 0 then 2.06 else 3.5 -/ split_ifs <;> norm_num
lemma ov_eq (t) {a b i j} (ab:a≤b) (hb:b<5) (hi:i<91) (hj:j<91):Q (kap t) (St (kap t) a i) (St (kap t) b j)=ov t a b i j:=by
 rw [QS (kp t) a hi (tS (kp t) b hj),ov];congr 1;unfold St
 --> ⊢ ∫ (x : Space), sturmian (kap t) (qq i) (x - nu a) / ‖x - nu a‖ * sturmian (kap t) (qq j) (x - nu b) = if a < b then ∑ p ∈ range 12, ∑ q ∈ range 12, ∑ r ∈ range 12, (sv t a b 0 i p q r 0 * sv t a b 1 j p q r 0 + sv t a b 0 i p q r 1 * sv t a b 1 j p q r 1) else if i = j then 1 else 0
 by_cases h:a<b
 --> h : a < b
 · have p:0<(NX b-NX a)^2+(NY b-NY a)^2:=by clear ab;interval_cases b <;> interval_cases a <;> norm_num [NX,NY]
   have hh:0<hd a b:=by unfold hd;/-> ⊢ 0 < √((NX b - NX a) ^ 2 + (NY b - NY a) ^ 2) / 2 -/ positivity
   rw [if_pos h,two (c:=(NX b-NX a)/(2*hd a b)) (s:=(NY b-NY a)/(2*hd a b)) (kp t) hh ?_ _ _ ?_ hi hj]
   --> ⊢ (cub (hd a b) (2 * kap t * hd a b) fun x y u v => hd a b ^ 2 * (x - y) * (so (kap t) i (hd a b) ((NX b - NX a) / (2 * hd a b)) ((NY b - NY a) / (2 * hd a b)) 1 x y u v * so (kap t) j (hd a b) ((NX b - NX a) / (2 * hd a b)) ((NY b - NY a) / (2 * hd a b)) (-1) x y u v)) = …
   · unfold cub
     --> ⊢ ∑ p ∈ range 12, ∑ q ∈ range 12, ∑ r ∈ range 12, lag 1 p 12 0 0 (2 * kap t * hd a b) * lag (-1) q 12 0 1 0 * lag (-1) r 12 0 2 0 * ev (hd a b) (fun x y u v => …) (nd 1 p) (nd (-1) q) r = …
     iterate 3 refine sum_congr rfl fun _ _=>?_
     --> x✝⁴ : x✝⁵ ∈ range 12;  x✝² : x✝³ ∈ range 12;  x✝ : x✝¹ ∈ range 12
     --> ⊢ lag 1 x✝⁵ 12 0 0 (2 * kap t * hd a b) * lag (-1) x✝³ 12 0 1 0 * lag (-1) x✝¹ 12 0 2 0 * ev (hd a b) … (nd 1 x✝⁵) (nd (-1) x✝³) x✝¹ = sv t a b 0 i x✝⁵ x✝³ x✝¹ 0 * sv t a b 1 j x✝⁵ x✝³ x✝¹ 0 + sv t a b 0 i x✝⁵ x✝³ x✝¹ 1 * sv t a b 1 j x✝⁵ x✝³ x✝¹ 1
     simp only [sv,w0,w1,h,h.ne,if_true,if_false,one_ne_zero,ev,rh,sn];ring
   --> ⊢ ((NX b - NX a) / (2 * hd a b)) ^ 2 + ((NY b - NY a) / (2 * hd a b)) ^ 2 = 1
   · field_simp;rw [hd,div_pow,sq_sqrt p.le];/-> ⊢ (NX b - NX a) ^ 2 + (NY b - NY a) ^ 2 = 2 ^ 2 * (((NX b - NX a) ^ 2 + (NY b - NY a) ^ 2) / 2 ^ 2) -/ ring
   --> ⊢ nu b = nu a + !₂[2 * hd a b * ((NX b - NX a) / (2 * hd a b)), 2 * hd a b * ((NY b - NY a) / (2 * hd a b)), 0]
   · ext k;/-> k : Fin 3  ⊢ (nu b).ofLp k = (nu a + …).ofLp k -/ fin_cases k <;> simp [nu] <;> field_simp <;> ring
 --> h : ¬a < b
 · obtain rfl:a=b:=by omega
   --> ⊢ ∫ (x : Space), … * sturmian (kap t) (qq j) (x - nu a) = if a < a then ∑ p ∈ range 12, ∑ q ∈ range 12, ∑ r ∈ range 12, (sv t a a 0 i p q r 0 * sv t a a 1 j p q r 0 + sv t a a 0 i p q r 1 * sv t a a 1 j p q r 1) else if i = j then 1 else 0
   rw [integral_sub_right_eq_self (fun x=>sturmian (kap t) (qq i) x/‖x‖*sturmian (kap t) (qq j) x),sturmian_orthonormal (kp t) (qmem hi) (qmem hj)]
   --> ⊢ (if qq i = qq j then 1 else 0) = …
   simp [qinj i hi j hj]
def Ua (a:ℕ) (f:Space→ℝ):=∫ x,1/‖x-nu a‖*f x^2
def TT (f:Space→ℝ):=(∫ x,gradSq f x)/2
lemma count (h:Gap.Facts) (t) (ht:t<2):IndexLE Test (fun f=>mu t*(TT f+kap t^2/2*∫ x,f x^2)-∑ a∈range 5,Ua a f) (1-t):=by
 let u (i:ℕ):=St (kap t) (i/91) (i%91)
 have ml (i:ℕ):i%91<91:=by omega
 have k0:=kp t
 --> k0 : 0 < kap t
 have tu (i):Trial (u i):=tS k0 _ (ml i)
 have F:=QF (kap t)
 --> F : IsForm Trial (Q (kap t))
 refine IndexLE.of_psd (n:=455) (ℓ:=fun i=>Q (kap t) (u i)) (z:=fun _=>pw 29) (M:=fun i j=>(if i=j then dd t i else 0)-dd t i*GG t i j*dd t j) (q:=fun f=>Q (kap t) f f-∑ i∈range 455,dd t i*Q (kap t) (u i) f^2) (k:=1-t)
  (isL2Form_form₁ (v:=fun _=>0) (by fun_prop)).test.toIsSubspace (fun i _ c f g hf hg=>F.linear _ (tu i) c f g hf.trial hg.trial) ?_ (h.1 t (by simpa using ht)) |>.mono ?_
 --> ⊢ ∀ (f : Space → ℝ), Test f → (quad 455 (fun i j => (if i = j then dd t i else 0) - dd t i * GG t i j * dd t j) fun i => Q (kap t) (u i) f) ≤ Q (kap t) f f - ∑ i ∈ range 455, dd t i * Q (kap t) (u i) f ^ 2
 · intro f hf
   --> f : Space → ℝ;  hf : Test f
   have P:=F.projection (n:=455) (fun f _=>integral_nonneg fun x=>add_nonneg (sum_nonneg fun _ _=>div_nonneg (mul_self_nonneg _) two_pos.le) (mul_nonneg (by positivity) (mul_self_nonneg _))) (fun i _=>tu i) hf.trial fun i=>dd t i*Q (kap t) (u i) f
   --> P : (2 * ∑ i ∈ range 455, dd t i * Q (kap t) (u i) f * Q (kap t) (u i) f - quad 455 (fun i j => Q (kap t) (u i) (u j)) fun i => dd t i * Q (kap t) (u i) f) ≤ Q (kap t) f f
   have e:quad 455 (fun i j=>dd t i*GG t i j*dd t j) (fun i=>Q (kap t) (u i) f)=quad 455 (fun i j=>Q (kap t) (u i) (u j)) fun i=>dd t i*Q (kap t) (u i) f:=by
    refine sum_congr rfl fun i hi=>sum_congr rfl fun j hj=>?_
    --> i : ℕ;  hi : i ∈ range 455;  j : ℕ;  hj : j ∈ range 455
    --> ⊢ (fun i => Q (kap t) (u i) f) i * … i j * (fun i => Q (kap t) (u i) f) j = (fun i => dd t i * Q (kap t) (u i) f) i * (fun i j => Q (kap t) (u i) (u j)) i j * (fun i => dd t i * Q (kap t) (u i) f) j
    rw [mem_range] at hi hj
    --> hi : i < 455;  hj : j < 455
    have:Q (kap t) (u i) (u j)=GG t i j:=by
     unfold GG;split_ifs with c
     --> c : i / 91 ≤ j / 91  ⊢ Q (kap t) (u i) (u j) = ov t (i / 91) (j / 91) (i % 91) (j % 91)
     · exact ov_eq t c (by omega) (ml _) (ml _)
     --> c : ¬i / 91 ≤ j / 91  ⊢ Q (kap t) (u i) (u j) = ov t (j / 91) (i / 91) (j % 91) (i % 91)
     · rw [F.symm _ _ (tu i) (tu j)];/-> ⊢ Q (kap t) (u j) (u i) = ov t (j / 91) (i / 91) (j % 91) (i % 91) -/ exact ov_eq t (by omega) (by omega) (ml _) (ml _)
    simp only [this];/-> ⊢ Q (kap t) (u i) f * (dd t i * GG t i j * dd t j) * Q (kap t) (u j) f = dd t i * Q (kap t) (u i) f * GG t i j * (dd t j * Q (kap t) (u j) f) -/ ring
   rw [quad_sub,quad_diagonal,e];simp only [mul_assoc,←sq] at P;/-> P : (2 * ∑ x ∈ range 455, dd t x * Q (kap t) (u x) f ^ 2 - …) ≤ Q (kap t) f f  ⊢ (… - quad 455 (fun i j => Q (kap t) (u i) (u j)) fun i => dd t i * Q (kap t) (u i) f) ≤ Q (kap t) f f - ∑ i ∈ range 455, dd t i * Q (kap t) (u i) f ^ 2 -/ linarith
 --> ⊢ ∀ (f : Space → ℝ), Test f → Test f ∧ (0 ≤ Q (kap t) f f - ∑ i ∈ range 455, dd t i * Q (kap t) (u i) f ^ 2 → 0 ≤ …)
 refine fun f hf=>⟨hf,fun p=>?_⟩
 --> f : Space → ℝ;  hf : Test f;  p : 0 ≤ Q (kap t) f f - ∑ i ∈ range 455, dd t i * Q (kap t) (u i) f ^ 2
 --> ⊢ 0 ≤ mu t * (TT f + kap t ^ 2 / 2 * ∫ (x : Space), f x ^ 2) - ∑ a ∈ range 5, Ua a f
 have t0:0<7*kap t*mu t-5:=by unfold kap mu;/-> ⊢ 0 < ((7 * if t = 0 then 2.06 else 3.5) * if t = 0 then 1 else 0.53) - 5 -/ split_ifs <;> norm_num
 have S (a):0≤TT f+kap t^2/2*(∫ x,f x^2)-7*kap t*Ua a f+∑ i∈range 91,(7-qn i)/(kap t*qn i^2)*Q (kap t) (St (kap t) a i) f^2:=by
  have s:=sturmian_shells k0 (nu a) 6 hf
  --> s : (-(kap t ^ 2 / 2) * ∫ (x : Space), f x ^ 2) - ∑ q ∈ hydrogenShells 6, kap t * (↑6 - ↑q.1 - ↑q.2.2) * (∫ (x : Space), sturmian (kap t) q (x - nu a) / ‖x - nu a‖ * f x) ^ 2 ≤ form₁ (fun x => -(kap t * (↑6 + 1)) / ‖x - nu a‖) f f
  rw [qim,sum_image (fun i hi j hj=>(qinj i (by simpa using hi) j (by simpa using hj)).1),form₁_self (by fun_prop) hf.trial,
   sum_congr rfl (g:=fun i=>(7-qn i)/(kap t*qn i^2)*Q (kap t) (St (kap t) a i) f^2)] at s
  --> s : … - ∑ i ∈ range 91, (7 - qn i) / (kap t * qn i ^ 2) * Q (kap t) (St (kap t) a i) f ^ 2 ≤ (∫ (x : Space), gradSq f x) / 2 + ∫ (x : Space), -(kap t * (↑6 + 1)) / ‖x - nu a‖ * f x ^ 2
  · have e (c:ℝ):∫ x,c/‖x-nu a‖*f x^2=c*Ua a f:=by rw [Ua,←integral_const_mul];congr 1;ext;/-> x✝ : Space  ⊢ c / ‖x✝ - nu a‖ * f x✝ ^ 2 = c * (1 / ‖x✝ - nu a‖ * f x✝ ^ 2) -/ ring
    rw [e] at s;unfold TT;push_cast at s;/-> s : … ≤ (∫ (x : Space), gradSq f x) / 2 + -(kap t * (6 + 1)) * Ua a f  ⊢ 0 ≤ ((∫ (x : Space), gradSq f x) / 2 + …) - 7 * kap t * Ua a f + … -/ linarith
  --> s : … - ∑ x ∈ range 91, kap t * (↑6 - ↑(qq x).1 - ↑(qq x).2.2) * (∫ (x_1 : Space), sturmian (kap t) (qq x) (x_1 - nu a) / ‖x_1 - nu a‖ * f x_1) ^ 2 ≤ (∫ (x : Space), gradSq f x) / 2 + ∫ (x : Space), -(kap t * (↑6 + 1)) / ‖x - nu a‖ * f x ^ 2
  --> ⊢ ∀ x ∈ range 91, kap t * (↑6 - ↑(qq x).1 - ↑(qq x).2.2) * (∫ (x_1 : Space), sturmian (kap t) (qq x) (x_1 - nu a) / ‖x_1 - nu a‖ * f x_1) ^ 2 = (7 - qn x) / (kap t * qn x ^ 2) * Q (kap t) (St (kap t) a x) f ^ 2
  · intro i hi;rw [QS k0 a (mem_range.1 hi) hf.trial];simp only [St,qq,qn]
    --> i : ℕ;  hi : i ∈ range 91
    --> ⊢ kap t * (↑6 - ↑(ql i) - ↑(qj i)) * (∫ (x : Space), sturmian (kap t) (ql i, ↑(qk i) - ↑(ql i), qj i) (x - nu a) / ‖x - nu a‖ * f x) ^ 2 = (7 - (↑(qj i) + ↑(ql i) + 1)) / (kap t * (↑(qj i) + ↑(ql i) + 1) ^ 2) * (kap t * (↑(qj i) + ↑(ql i) + 1) * ∫ (x : Space), sturmian (kap t) (ql i, ↑(qk i) - ↑(ql i), qj i) (x - nu a) / ‖x - nu a‖ * f x) ^ 2
    generalize (∫ x:Space,sturmian (kap t) (ql i,(qk i:ℤ)-ql i,qj i) (x-nu a)/‖x-nu a‖*f x)=I
    --> I : ℝ  ⊢ kap t * (↑6 - ↑(ql i) - ↑(qj i)) * I ^ 2 = … * (kap t * (↑(qj i) + ↑(ql i) + 1) * I) ^ 2
    field_simp;/-> ⊢ (↑6 - ↑(ql i) - ↑(qj i)) * I ^ 2 = I ^ 2 * (7 - (↑(qj i) + ↑(ql i) + 1)) -/ ring
 have s:=sum_nonneg (s:=range 5) fun a _=>S a
 --> s : 0 ≤ ∑ i ∈ range 5, ((TT f + kap t ^ 2 / 2 * ∫ (x : Space), f x ^ 2) - 7 * kap t * Ua i f + ∑ i_1 ∈ range 91, (7 - qn i_1) / (kap t * qn i_1 ^ 2) * Q (kap t) (St (kap t) i i_1) f ^ 2)
 rw [sum_add_distrib,←sum_range_div_mod,sum_sub_distrib,←mul_sum,sum_const,card_range,nsmul_eq_mul] at s
 --> s : 0 ≤ ↑5 * … - 7 * kap t * ∑ i ∈ range 5, Ua i f + ∑ p ∈ range (5 * 91), (7 - qn (p % 91)) / (kap t * qn (p % 91) ^ 2) * Q (kap t) (St (kap t) (p / 91) (p % 91)) f ^ 2
 have e:Q (kap t) f f=TT f+kap t^2/2*∫ x,f x^2:=by rw [Q,form₁_self (by fun_prop) hf.trial,integral_const_mul,TT]
 simp only [e,dd,div_mul_eq_mul_div _ (7*kap t*mu t-5),←sum_div] at p
 --> p : 0 ≤ (TT f + kap t ^ 2 / 2 * ∫ (x : Space), f x ^ 2) - (∑ i ∈ range 455, (7 - qn (i % 91)) / (kap t * qn (i % 91) ^ 2) * Q (kap t) (u i) f ^ 2) / (7 * kap t * mu t - 5)
 rw [sub_nonneg,div_le_iff₀ t0] at p
 --> p : ∑ i ∈ range 455, … ≤ (TT f + kap t ^ 2 / 2 * ∫ (x : Space), f x ^ 2) * (7 * kap t * mu t - 5)
 refine nonneg_of_mul_nonneg_right ?_ k0
 --> ⊢ 0 ≤ kap t * (mu t * (TT f + kap t ^ 2 / 2 * ∫ (x : Space), f x ^ 2) - ∑ a ∈ range 5, Ua a f)
 push_cast at s;/-> s : 0 ≤ 5 * … - 7 * kap t * ∑ i ∈ range 5, Ua i f + ∑ p ∈ range 455, … -/ linarith
end W
end
end

-- Module Gs
section
noncomputable section
namespace W
open QM Numerics Finset Real
lemma x000 (h u v:ℝ):qm_expansion 0 0 0 h u v=1:=by
 repeat (unfold qm_expansion;norm_num)
 all_goals ring
lemma x020 (h u v:ℝ):qm_expansion 0 2 0 h u v=h+v^2:=by
 repeat (unfold qm_expansion;norm_num)
 all_goals ring
lemma x200 (h u v:ℝ):qm_expansion 2 0 0 h u v=h+u^2:=by
 repeat (unfold qm_expansion;norm_num)
 all_goals ring
lemma x201 (h u v:ℝ):qm_expansion 2 0 1 h u v=2*h*u:=by
 repeat (unfold qm_expansion;norm_num)
 all_goals ring
lemma x202 (h u v:ℝ):qm_expansion 2 0 2 h u v=h^2:=by
 repeat (unfold qm_expansion;norm_num)
 all_goals ring
lemma x220 (h u v:ℝ):qm_expansion 2 2 0 h u v=3*h^2+h*(u^2+4*u*v+v^2)+u^2*v^2:=by
 repeat (unfold qm_expansion;norm_num)
 all_goals ring
lemma c00 (x:ℝ):qm_gauss_coefficient 0 0 x=1:=by
 repeat (unfold qm_gauss_coefficient;norm_num)
 all_goals ring
lemma c10 (x:ℝ):qm_gauss_coefficient 1 0 x=0:=by
 repeat (unfold qm_gauss_coefficient;norm_num)
 all_goals ring
lemma c11 (x:ℝ):qm_gauss_coefficient 1 1 x=x:=by
 repeat (unfold qm_gauss_coefficient;norm_num)
 all_goals ring
lemma c20 (x:ℝ):qm_gauss_coefficient 2 0 x=0:=by
 repeat (unfold qm_gauss_coefficient;norm_num)
 all_goals ring
lemma c21 (x:ℝ):qm_gauss_coefficient 2 1 x=1:=by
 repeat (unfold qm_gauss_coefficient;norm_num)
 all_goals ring
lemma c22 (x:ℝ):qm_gauss_coefficient 2 2 x=x^2:=by
 repeat (unfold qm_gauss_coefficient;norm_num)
 all_goals ring
def nv (a:ℕ):Space:=!₂[NX a,NY a,0]
def gg (i:ℕ):=gto (BB i 3) !₂[bx i,bY i,0] 0
def pz (i j a:ℕ):=(BB i 3+BB j 3)*(((BB i 3*bx i+BB j 3*bx j)/(BB i 3+BB j 3)-tx a)^2+((BB i 3*bY i+BB j 3*bY j)/(BB i 3+BB j 3)-tY a)^2)
def pK (i j:ℕ):=2*π/(BB i 3+BB j 3)*exp (-py i j)
lemma b0e (x):b0 x=boys 0 x:=by
 unfold b0;split_ifs with h;/-> h : x < 1e-6  ⊢ boys 0 x = boys 0 x -/ rfl
 --> h : ¬x < 1e-6  ⊢ hsp * erf √x / √x = boys 0 x
 have p:0<x:=by linarith
 have e:=softCoulomb_eq_erf 1 (sqrt_pos.2 p).ne'
 --> e : softCoulomb 1 √x = erf (1 * √x) / √x
 rw [softCoulomb_eq_boys,sq_sqrt p.le] at e;simp only [one_pow,one_mul] at e
 --> e : 2 * 1 / √π * boys 0 x = erf √x / √x
 rw [mul_div_assoc,←e,hsp];/-> ⊢ √π / 2 * (2 * 1 / √π * boys 0 x) = boys 0 x -/ field_simp
lemma epy (i j):exp (-py i j)=exp (-(BB i 3*BB j 3/(BB i 3+BB j 3)*(bx i-bx j)^2))*exp (-(BB i 3*BB j 3/(BB i 3+BB j 3)*(bY i-bY j)^2)):=by
 rw [←exp_add,py,pm];congr 1;/-> ⊢ -(BB i 3 * BB j 3 / (BB i 3 + BB j 3) * ((bx i - bx j) ^ 2 + (bY i - bY j) ^ 2)) = -… + -… -/ ring
def tg (i:ℕ) (x:Space):= -lap (gg i) x/2
def g2 (i:ℕ) (k:Fin 4):=gto (BB i 3) !₂[bx i,bY i,0] (![0,Function.update (0:Fin 3→ℕ) 0 2,Function.update (0:Fin 3→ℕ) 1 2,Function.update (0:Fin 3→ℕ) 2 2] k)
lemma tge (i) (c d:ℝ) (x):c*tg i x+d*gg i x=∑ k:Fin 4,(if k=0 then 3*BB i 3*c+d else -2*BB i 3^2*c)*g2 i k x:=by
 simp [tg,gg,lap_gto,g2,Fin.sum_univ_three,Fin.sum_univ_four];ring
variable {i j:ℕ} (hi:0<BB i 3) (hj:0<BB j 3)
include hi
lemma trg:Trial (gg i):=by unfold gg;/-> ⊢ Trial (gto (BB i 3) !₂[bx i, bY i, 0] 0) -/ fun_prop (disch:=assumption)
lemma trt:Trial (tg i):=by unfold tg gg;/-> ⊢ Trial fun x => -lap (gto (BB i 3) !₂[bx i, bY i, 0] 0) x / 2 -/ fun_prop (disch:=assumption)
include hj
set_option maxHeartbeats 2000000 in
lemma iT (c d e f:ℝ):∫ x,(c*tg i x+d*gg i x)*(e*tg j x+f*gg j x)=pS i j*(c*e*pm i j^2*(15-20*py i j+4*py i j^2)+(c*f+d*e)*(pm i j*(3-2*py i j))+d*f):=by
 have p:=add_pos hi hj
 --> p : 0 < BB i 3 + BB j 3
 simp only [tge]
 --> ⊢ ∫ (x : Space), (∑ k, (if k = 0 then 3 * BB i 3 * c + d else -2 * BB i 3 ^ 2 * c) * g2 i k x) * ∑ k, (if k = 0 then 3 * BB j 3 * e + f else -2 * BB j 3 ^ 2 * e) * g2 j k x = …
 rw [integral_sum_mul_sum _ _ _ _ (by intros;unfold g2;/-> i✝ : Fin 4;  a✝¹ : i✝ ∈ univ;  j✝ : Fin 4;  a✝ : j✝ ∈ univ  ⊢ Integrable (fun x => gto (BB i 3) !₂[bx i, bY i, 0] (![0, Function.update 0 0 2, Function.update 0 1 2, Function.update 0 2 2] i✝) x * gto (BB j 3) !₂[bx j, bY j, 0] (![0, Function.update 0 0 2, Function.update 0 1 2, Function.update 0 2 2] j✝) x) volume -/ fun_prop (disch:=assumption))]
 --> ⊢ (∑ i_1, ∑ j_1, ((if i_1 = 0 then 3 * BB i 3 * c + d else -2 * BB i 3 ^ 2 * c) * ∫ (x : Space), g2 i i_1 x * g2 j j_1 x) * if j_1 = 0 then 3 * BB j 3 * e + f else -2 * BB j 3 ^ 2 * e) = …
 simp only [g2,gto_overlap p,pS,epy,Fin.sum_univ_four,Fin.prod_univ_three]
 simp [qm_overlap,qm_product,x000,x020,x200,x201,x202,x220,py,pm,-sqrt_div,-sqrt_div']
 generalize exp _=A;generalize exp _=B;generalize √_=C
 --> A B C : ℝ  ⊢ (long)
 field_simp;ring
lemma iU (a):∫ x,1/‖x-nv a‖*(gg i x*gg j x)=pK i j*b0 (pz i j a):=by
 unfold gg;rw [gto_coulomb (add_pos hi hj),pK,epy,b0e]
 --> ⊢ (2 * π / (BB i 3 + BB j 3) * hermiteSum (BB i 3) !₂[bx i, bY i, 0] 0 (BB j 3) !₂[bx j, bY j, 0] 0 fun t => hermiteCoulomb 0 (BB i 3 + BB j 3) t (productCentre (BB i 3) !₂[bx i, bY i, 0] (BB j 3) !₂[bx j, bY j, 0] - nv a)) = 2 * π / (BB i 3 + BB j 3) * (rexp (-(BB i 3 * BB j 3 / (BB i 3 + BB j 3) * (bx i - bx j) ^ 2)) * rexp (-(BB i 3 * BB j 3 / (BB i 3 + BB j 3) * (bY i - bY j) ^ 2))) * boys 0 (pz i j a)
 simp [hermiteSum,hermiteCoulomb_eq_sum,qm_product,x000,x020,x200,x201,x202,x220,c00,c10,c11,c20,c21,c22,productCentre,nv,pz,tx,tY];ring
omit hi hj in
lemma iR0 {p:ℝ} (hp:0<p) (u v a):∫ x,‖x-nv a‖*gto p !₂[u,v,0] 0 x=2*π/p*(((p*((u-NX a)^2+(v-NY a)^2)+1/2)*boys 0 (p*((u-NX a)^2+(v-NY a)^2))+exp (-(p*((u-NX a)^2+(v-NY a)^2)))/2)/p):=by
 have e (x):‖x-nv a‖*gto p !₂[u,v,0] 0 x=∑ k,1/‖x-nv a‖*(gto 0 (nv a) (Pi.single k 2) x*gto p !₂[u,v,0] 0 x):=by
  have:∑ k,gto 0 (nv a) (Pi.single k 2) x=‖x-nv a‖^2:=by simp [gto,EuclideanSpace.norm_sq_eq,Fin.sum_univ_three,Fin.prod_univ_three]
  rw [←mul_sum,←sum_mul,this];/-> ⊢ ‖x - nv a‖ * gto p !₂[u, v, 0] 0 x = 1 / ‖x - nv a‖ * (‖x - nv a‖ ^ 2 * gto p !₂[u, v, 0] 0 x) -/ grind
 simp only [e]
 --> ⊢ ∫ (x : Space), ∑ k, 1 / ‖x - nv a‖ * (gto 0 (nv a) (Pi.single k 2) x * gto p !₂[u, v, 0] 0 x) = …
 rw [integral_finsetSum _ (by
  --> ⊢ ∀ i ∈ univ, Integrable (fun x => 1 / ‖x - nv a‖ * (gto 0 (nv a) (Pi.single i 2) x * gto p !₂[u, v, 0] 0 x)) volume
  intro k _
  --> k : Fin 3;  a✝ : k ∈ univ
  --> ⊢ Integrable (fun x => 1 / ‖x - nv a‖ * (gto 0 (nv a) (Pi.single k 2) x * gto p !₂[u, v, 0] 0 x)) volume
  have:Trial (gto p !₂[u,v,0] 0):=by fun_prop (disch:=assumption)
  generalize gto p !₂[u,v,0] 0=f at this
  --> f : Space → ℝ;  this : Trial f
  --> ⊢ Integrable (fun x => 1 / ‖x - nv a‖ * (gto 0 (nv a) (Pi.single k 2) x * f x)) volume
  simp only [gto,neg_zero,zero_mul,exp_zero,Fin.prod_univ_three];/-> ⊢ Integrable (fun x => 1 / ‖x - nv a‖ * ((x.ofLp 0 - (nv a).ofLp 0) ^ Pi.single k 2 0 * (x.ofLp 1 - (nv a).ofLp 1) ^ Pi.single k 2 1 * (x.ofLp 2 - (nv a).ofLp 2) ^ Pi.single k 2 2 * 1 * f x)) volume -/ fun_prop)]
 --> ⊢ ∑ i, ∫ (a_1 : Space), 1 / ‖a_1 - nv a‖ * (gto 0 (nv a) (Pi.single i 2) a_1 * gto p !₂[u, v, 0] 0 a_1) = …
 have c:productCentre 0 (nv a) p !₂[u,v,0]=!₂[u,v,0]:=by ext k;/-> k : Fin 3  ⊢ (productCentre 0 (nv a) p !₂[u, v, 0]).ofLp k = !₂[u, v, 0].ofLp k -/ simp [productCentre,hp.ne']
 simp only [gto_coulomb (show 0<0+p by linarith),c,Fin.sum_univ_three]
 --> ⊢ (((2 * π / (0 + p) * hermiteSum 0 (nv a) (Pi.single 0 2) p !₂[u, v, 0] 0 fun t => hermiteCoulomb 0 (0 + p) t (!₂[u, v, 0] - nv a)) + 2 * π / (0 + p) * hermiteSum 0 (nv a) (Pi.single 1 2) p !₂[u, v, 0] 0 fun t => hermiteCoulomb 0 (0 + p) t (!₂[u, v, 0] - nv a)) + 2 * π / (0 + p) * hermiteSum 0 (nv a) (Pi.single 2 2) p !₂[u, v, 0] 0 fun t => hermiteCoulomb 0 (0 + p) t (!₂[u, v, 0] - nv a)) = …
 simp [hermiteSum,hermiteCoulomb_eq_sum,qm_product,x000,x020,x200,x201,x202,x220,c00,c10,c11,c20,c21,c22,nv,sum_range_succ]
 generalize hz:p*((u-NX a)^2+(v-NY a)^2)=z
 --> z : ℝ;  hz : p * ((u - NX a) ^ 2 + (v - NY a) ^ 2) = z  ⊢ (long)
 have A:=boys_succ 0 z;have B:=boys_succ 1 z
 --> A : (2 * ↑0 + 1) * boys 0 z = 2 * z * boys (0 + 1) z + rexp (-z)
 --> B : (2 * ↑1 + 1) * boys 1 z = 2 * z * boys (1 + 1) z + rexp (-z)  ⊢ (long)
 norm_num at A B
 --> A : boys 0 z = 2 * z * boys 1 z + rexp (-z);  B : 3 * boys 1 z = 2 * z * boys 2 z + rexp (-z)
 --> ⊢ (long)
 linear_combination (norm:=skip) (2*π/p^2)*(A-B/2)
 generalize boys 0 z=b;generalize boys 1 z=c;generalize boys 2 z=d;generalize exp (-z)=E
 --> b c d E : ℝ  ⊢ (long)
 subst hz;field_simp;/-> A : boys 0 (p * ((u - NX a) ^ 2 + (v - NY a) ^ 2)) = 2 * (p * ((u - NX a) ^ 2 + (v - NY a) ^ 2)) * boys 1 (p * ((u - NX a) ^ 2 + (v - NY a) ^ 2)) + rexp (-(p * ((u - NX a) ^ 2 + (v - NY a) ^ 2)));  B : 3 * boys 1 (p * ((u - NX a) ^ 2 + (v - NY a) ^ 2)) = 2 * (p * ((u - NX a) ^ 2 + (v - NY a) ^ 2)) * boys 2 (p * ((u - NX a) ^ 2 + (v - NY a) ^ 2)) + rexp (-(p * ((u - NX a) ^ 2 + (v - NY a) ^ 2)))  ⊢ (long) -/ ring
lemma iR (a):∫ x,‖x-nv a‖*(gg i x*gg j x)=pK i j*(((pz i j a+1/2)*b0 (pz i j a)+exp (-pz i j a)/2)/(BB i 3+BB j 3)):=by
 have p:=add_pos hi hj
 --> p : 0 < BB i 3 + BB j 3
 have e (x):gg i x*gg j x=exp (-py i j)*gto (BB i 3+BB j 3) !₂[(BB i 3*bx i+BB j 3*bx j)/(BB i 3+BB j 3),(BB i 3*bY i+BB j 3*bY j)/(BB i 3+BB j 3),0] 0 x:=by
  simp [gg,gto,←exp_add,EuclideanSpace.norm_sq_eq,Fin.sum_univ_three,py,pm];field_simp;ring
 simp only [e,mul_left_comm _ (exp _)]
 --> ⊢ ∫ (x : Space), rexp (-py i j) * (‖x - nv a‖ * gto (BB i 3 + BB j 3) !₂[(BB i 3 * bx i + BB j 3 * bx j) / (BB i 3 + BB j 3), (BB i 3 * bY i + BB j 3 * bY j) / (BB i 3 + BB j 3), 0] 0 x) = …
 rw [integral_const_mul,iR0 p];simp only [pK,pz,b0e,tx,tY];ring
end W
end
end

-- Module Fin0
def Fin0.Facts : Prop :=
  (∀ «i» : ℕ, «i» < (Numerics.«NB») → ((0 : ℝ) < (Numerics.«BB» «i» (3 : ℕ)))) ∧
  (∀ «t» : ℕ, «t» < (2 : ℕ) → ((∑ «i» ∈ Finset.range (Numerics.«NB»), (Numerics.«rb» «t» «i»)) < (0 : ℝ))) ∧
  (∀ «i» : ℕ, «i» < (Numerics.«NB») → ((Numerics.«row» «i») ≤ (0 : ℝ))) ∧
  True
section
noncomputable section
namespace W
open QM Numerics Finset Real
def PV (t i j:ℕ):=pv t i j (pm i j) (py i j) (pS i j) (pK i j*∑ a∈range 5,b0 (pz i j a)) (if t=0 then 0 else pK i j*∑ a∈range 5,CC i (a+1)*CC j (a+1)*(((pz i j a+1/2)*b0 (pz i j a)+exp (-pz i j a)/2)/(BB i 3+BB j 3)))
lemma PVs (t i j):PV t i j=PV t j i:=by
 have a:pm i j=pm j i:=by unfold pm;/-> ⊢ BB i 3 * BB j 3 / (BB i 3 + BB j 3) = BB j 3 * BB i 3 / (BB j 3 + BB i 3) -/ ring
 have b:py i j=py j i:=by unfold py;rw [a];/-> ⊢ pm j i * ((bx i - bx j) ^ 2 + (bY i - bY j) ^ 2) = pm j i * ((bx j - bx i) ^ 2 + (bY j - bY i) ^ 2) -/ ring
 have c (k):pz i j k=pz j i k:=by simp only [pz,add_comm]
 simp only [PV,pv,pS,pK,a,b,c,add_comm (BB i 3),sum_range_succ,sum_range_zero]
 split_ifs <;> ring
lemma tot (h:Fin0.Facts) (t) (ht:t<2):∑ i:Fin NB,∑ j:Fin NB,PV t i j<0:=by
 have e (n):∑ i∈range n,∑ j∈range n,PV t i j=∑ i∈range n,∑ j∈range (i+1),(if j=i then 1 else 2)*PV t i j:=by
  induction n with
  --> ⊢ ∑ i ∈ range 0, ∑ j ∈ range 0, PV t i j = ∑ i ∈ range 0, …
  | zero => simp
  | succ n ih =>
   --> ih : ∑ i ∈ range n, ∑ j ∈ range n, PV t i j = ∑ i ∈ range n, ∑ j ∈ range (i + 1), (if j = i then 1 else 2) * PV t i j
   --> ⊢ ∑ i ∈ range (n + 1), ∑ j ∈ range (n + 1), PV t i j = ∑ i ∈ range (n + 1), …
   rw [sum_range_succ _ n,sum_range_succ (fun i=>∑ j∈range (i+1),_) n,←ih]
   --> ⊢ ∑ x ∈ range n, ∑ j ∈ range (n + 1), PV t x j + ∑ j ∈ range (n + 1), PV t n j = ∑ i ∈ range n, ∑ j ∈ range n, PV t i j + ∑ j ∈ range (n + 1), (if j = n then 1 else 2) * PV t n j
   have:∑ j∈range n,(if j=n then 1 else 2)*PV t n j=2*∑ j∈range n,PV t n j:=by
    rw [mul_sum];/-> ⊢ ∑ j ∈ range n, (if j = n then 1 else 2) * PV t n j = ∑ i ∈ range n, 2 * PV t n i -/ exact sum_congr rfl fun j hj=>by rw [if_neg (mem_range.1 hj).ne]
   simp only [sum_range_succ,sum_add_distrib,this,if_true,PVs t _ n];/-> ⊢ ∑ x ∈ range n, ∑ j ∈ range n, PV t x j + ∑ x ∈ range n, PV t n x + (∑ x ∈ range n, PV t n x + PV t n n) = ∑ x ∈ range n, ∑ j ∈ range n, PV t x j + (2 * ∑ x ∈ range n, PV t n x + 1 * PV t n n) -/ ring
 have:∑ i∈range NB,∑ j∈range NB,PV t i j<0:=by
  rw [e];refine lt_of_le_of_lt (sum_le_sum fun i hi=>?_) (h.2.1 t (by simpa using ht))
  --> i : ℕ;  hi : i ∈ range NB  ⊢ ∑ j ∈ range (i + 1), (if j = i then 1 else 2) * PV t i j ≤ rb t i
  let f (t):=∑ j∈range (i+1),(if j=i then 1 else 2)*PV t i j-rb t i
  have:max (f 0) (f 1)≤0:=h.2.2.1 i (by simpa using hi)
  rw [max_le_iff] at this
  --> this : f 0 ≤ 0 ∧ f 1 ≤ 0
  interval_cases t
  --> ht : 0 < 2
  --> e : ∀ (n : ℕ), ∑ i ∈ range n, ∑ j ∈ range n, PV 0 i j = ∑ i ∈ range n, ∑ j ∈ range (i + 1), (if j = i then 1 else 2) * PV 0 i j
  --> ⊢ ∑ j ∈ range (i + 1), (if j = i then 1 else 2) * PV 0 i j ≤ rb 0 i
  exacts [sub_nonpos.1 this.1,sub_nonpos.1 this.2]
 simpa only [sum_range] using this
def ps (a:ℕ) (x:Space):=∑ i:Fin NB,CC i a*gg i x
def tp (x:Space):=∑ i:Fin NB,CC i 0*tg i x
def rs (x:Space):=tp x-LL*ps 0 x-∑ a∈range 5,ps (a+1) x
def II (w:Space→ℝ) (a b:ℕ):=∫ x,w x*(ps a x*ps b x)
def HH:=(∫ x,tp x*ps 0 x)-∑ a∈range 5,II (fun x=>1/‖x-nv a‖) 0 0
def er (a:ℕ):=II (fun x=>1/‖x-nv a‖) 0 0+II (fun x=>‖x-nv a‖) (a+1) (a+1)-II (fun _=>1) 0 (a+1)-II (fun _=>1) (a+1) 0
lemma bp (h:Fin0.Facts) (i:Fin NB):0<BB i 3:=h.1 i (by simp)
lemma nums (h:Fin0.Facts):HH-UU*II (fun _=>1) 0 0<0 ∧ 10*(∫ x,rs x*rs x)+22.5*(∑ a∈range 5,er a)-(HH-LL*II (fun _=>1) 0 0)<0:=by
 have p:=bp h
 --> p : ∀ (i : Fin NB), 0 < BB (↑i) 3
 have g (i:Fin NB):=trg (p i)
 --> g : ∀ (i : Fin NB), Trial (gg ↑i)
 have t (i:Fin NB):=trt (p i)
 --> t : ∀ (i : Fin NB), Trial (tg ↑i)
 have I (w) (hw:Weight w) (a b):II w a b=∑ i:Fin NB,∑ j:Fin NB,CC i a*(∫ x,w x*(gg i x*gg j x))*CC j b:=by
  simp only [←mul_assoc]
  --> ⊢ II w a b = ∑ x, ∑ x_1, (CC (↑x) a * ∫ (x_2 : Space), w x_2 * gg (↑x) x_2 * gg (↑x_1) x_2) * CC (↑x_1) b
  rw [←integral_sum_mul_sum _ _ _ _ (by intro i _ j _;have:=g i;have:=g j;fun_prop),II]
  --> ⊢ ∫ (x : Space), w x * (ps a x * ps b x) = ∫ (x : Space), (∑ i, CC (↑i) a * (w x * gg (↑i) x)) * ∑ j, CC (↑j) b * gg (↑j) x
  congr 1;ext x;/-> x : Space  ⊢ w x * (ps a x * ps b x) = (∑ i, CC (↑i) a * (w x * gg (↑i) x)) * ∑ j, CC (↑j) b * gg (↑j) x -/ simp only [mul_left_comm _ (w x),←mul_sum,ps,mul_assoc]
 have A:=I (fun _=>1) (by fun_prop)
 --> A : ∀ (a b : ℕ), II (fun x => 1) a b = ∑ i, ∑ j, (CC (↑i) a * ∫ (x : Space), 1 * (gg (↑i) x * gg (↑j) x)) * CC (↑j) b
 have B (a):=I (fun x=>1/‖x-nv a‖) (by fun_prop)
 --> B : ∀ (a a_1 b : ℕ), II (fun x => 1 / ‖x - nv a‖) a_1 b = ∑ i, ∑ j, (CC (↑i) a_1 * ∫ (x : Space), 1 / ‖x - nv a‖ * (gg (↑i) x * gg (↑j) x)) * CC (↑j) b
 have C (a):=I (fun x=>‖x-nv a‖) (by fun_prop)
 --> C : ∀ (a a_1 b : ℕ), II (fun x => ‖x - nv a‖) a_1 b = ∑ i, ∑ j, (CC (↑i) a_1 * ∫ (x : Space), ‖x - nv a‖ * (gg (↑i) x * gg (↑j) x)) * CC (↑j) b
 have S (i j:Fin NB):∫ x,1*(gg i x*gg j x)=pS i j:=by simpa using iT (p i) (p j) 0 1 0 1
 have T (i j:Fin NB):∫ x,tg i x*gg j x=pS i j*(pm i j*(3-2*py i j)):=by simpa using iT (p i) (p j) 1 0 0 1
 have D:∫ x,tp x*ps 0 x=_:=integral_sum_mul_sum _ _ _ _ (by intro i _ j _;have:=t i;have:=g j;/-> i : Fin NB;  a✝¹ : i ∈ univ;  j : Fin NB;  a✝ : j ∈ univ;  this✝ : Trial (tg ↑i);  this : Trial (gg ↑j)  ⊢ Integrable (fun x => tg (↑i) x * gg (↑j) x) volume -/ fun_prop)
 --> D : ∫ (x : Space), tp x * ps 0 x = ∑ i, ∑ j, (CC (↑i) 0 * ∫ (x : Space), tg (↑i) x * gg (↑j) x) * CC (↑j) 0
 have r (x):rs x=∑ i:Fin NB,1*(CC i 0*tg i x+dc i*gg i x):=by
  simp only [rs,dc,sum_range_succ,sum_range_zero,zero_add,tp,ps,mul_sum,←sum_add_distrib,←sum_sub_distrib]
  --> ⊢ ∑ x_1, (CC (↑x_1) 0 * tg (↑x_1) x - LL * (CC (↑x_1) 0 * gg (↑x_1) x) - (CC (↑x_1) 1 * gg (↑x_1) x + CC (↑x_1) (1 + 1) * gg (↑x_1) x + CC (↑x_1) (2 + 1) * gg (↑x_1) x + CC (↑x_1) (3 + 1) * gg (↑x_1) x + CC (↑x_1) (4 + 1) * gg (↑x_1) x)) = ∑ x_1, 1 * (CC (↑x_1) 0 * tg (↑x_1) x + (-LL * CC (↑x_1) 0 - (CC (↑x_1) 1 + CC (↑x_1) (1 + 1) + CC (↑x_1) (2 + 1) + CC (↑x_1) (3 + 1) + CC (↑x_1) (4 + 1))) * gg (↑x_1) x)
  exact sum_congr rfl fun _ _=>by ring
 simp only [r]
 --> ⊢ HH - UU * II (fun x => 1) 0 0 < 0 ∧ (10 * ∫ (x : Space), (∑ i, 1 * (CC (↑i) 0 * tg (↑i) x + dc ↑i * gg (↑i) x)) * ∑ i, 1 * (CC (↑i) 0 * tg (↑i) x + dc ↑i * gg (↑i) x)) + 22.5 * ∑ a ∈ range 5, er a - (HH - LL * II (fun x => 1) 0 0) < 0
 rw [integral_sum_mul_sum _ _ _ _ (by intro i _ j _;have:=t i;have:=g j;have:=t j;have:=g i;/-> i : Fin NB;  a✝¹ : i ∈ univ;  j : Fin NB;  a✝ : j ∈ univ;  this✝² : Trial (tg ↑i);  this✝¹ : Trial (gg ↑j);  this✝ : Trial (tg ↑j);  this : Trial (gg ↑i)  ⊢ Integrable (fun x => … * (CC (↑j) 0 * tg (↑j) x + dc ↑j * gg (↑j) x)) volume -/ fun_prop)]
 --> ⊢ HH - UU * II (fun x => 1) 0 0 < 0 ∧ 10 * ∑ i, ∑ j, (1 * ∫ (x : Space), … * (CC (↑j) 0 * tg (↑j) x + dc ↑j * gg (↑j) x)) * 1 + 22.5 * ∑ a ∈ range 5, er a - (HH - LL * II (fun x => 1) 0 0) < 0
 simp only [HH,er,A,B,C,D,S,T,iT (p _) (p _),iU (p _) (p _),iR (p _) (p _),sum_range_succ,sum_range_zero,zero_add]
 simp only [mul_sum,←sum_add_distrib,←sum_sub_distrib]
 refine ⟨lt_of_eq_of_lt ?_ (tot h 0 (by simp)),lt_of_eq_of_lt ?_ (tot h 1 (by simp))⟩
 all_goals
  refine sum_congr rfl fun i _=>sum_congr rfl fun j _=>?_
  simp only [PV,pv,if_true,one_ne_zero,if_false,sum_range_succ,sum_range_zero,zero_add];ring
def VV (x:Space):= -∑ a∈range 5,1/‖x-nv a‖
lemma wV:Weight VV:=by unfold VV;/-> ⊢ Weight fun x => -∑ a ∈ range 5, 1 / ‖x - nv a‖ -/ fun_prop
lemma tps (h:Fin0.Facts) (a):Trial (ps a):=by
 have g (i:Fin NB):=trg (bp h i);unfold ps;/-> g : ∀ (i : Fin NB), Trial (gg ↑i)  ⊢ Trial fun x => ∑ i, CC (↑i) a * gg (↑i) x -/ fun_prop
lemma ttp (h:Fin0.Facts):Trial tp:=by
 have g (i:Fin NB):=trt (bp h i);unfold tp;/-> g : ∀ (i : Fin NB), Trial (tg ↑i)  ⊢ Trial fun x => ∑ i, CC (↑i) 0 * tg (↑i) x -/ fun_prop
lemma iV {f g:Space→ℝ} (hf:Trial f) (hg:Trial g):∫ x,VV x*(f x*g x)= -∑ a∈range 5,∫ x,1/‖x-nv a‖*(f x*g x):=by
 simp only [VV,neg_mul,sum_mul,integral_neg];/-> ⊢ -∫ (a : Space), ∑ i ∈ range 5, 1 / ‖a - nv i‖ * (f a * g a) = … -/ rw [integral_finsetSum _ (by intros;/-> i✝ : ℕ;  a✝ : i✝ ∈ range 5  ⊢ Integrable (fun a => 1 / ‖a - nv i✝‖ * (f a * g a)) volume -/ fun_prop)]
lemma Hp (h:Fin0.Facts) {f} (hf:Trial f):form₁ VV (ps 0) f=(∫ x,tp x*f x)-∑ a∈range 5,∫ x,1/‖x-nv a‖*(ps 0 x*f x):=by
 have:form₁ (fun _=>0) (ps 0) f=∫ x,tp x*f x:=by
  unfold ps tp;simp only [sum_mul,mul_assoc]
  --> ⊢ form₁ (fun x => 0) (fun x => ∑ i, CC (↑i) 0 * gg (↑i) x) f = ∫ (x : Space), ∑ x_1, CC (↑x_1) 0 * (tg (↑x_1) x * f x)
  rw [form₁_sum (by fun_prop) _ _ (fun i _=>trg (bp h i)) hf,integral_finsetSum _ (by intro i _;have:=trt (bp h i);/-> i : Fin NB;  a✝ : i ∈ univ;  this : Trial (tg ↑i)  ⊢ Integrable (fun x => CC (↑i) 0 * (tg (↑i) x * f x)) volume -/ fun_prop)]
  --> ⊢ ∑ i, CC (↑i) 0 * form₁ (fun x => 0) (gg ↑i) f = ∑ i, ∫ (a : Space), CC (↑i) 0 * (tg (↑i) a * f a)
  refine sum_congr rfl fun i _=>?_
  --> i : Fin NB;  x✝ : i ∈ univ
  --> ⊢ CC (↑i) 0 * form₁ (fun x => 0) (gg ↑i) f = ∫ (a : Space), CC (↑i) 0 * (tg (↑i) a * f a)
  have:=trt (bp h i)
  --> this : Trial (tg ↑i)
  rw [integral_const_mul,green₁ (h:=tg i) [] (by fun_prop) (trg (bp h i)) hf (by fun_prop) (fun x _=>(ContDiff.of_le (n:=(⊤:ℕ∞)) (by unfold gg;fun_prop) (by decide)).contDiffAt) (by simp [tg])]
 --> this : form₁ (fun x => 0) (ps 0) f = ∫ (x : Space), tp x * f x
 rw [←this,form₁_eq wV (tps h 0) hf,form₁_eq (by fun_prop) (tps h 0) hf,iV (tps h 0) hf];/-> ⊢ ∑ k, (∫ (x : Space), pd (unit k) (ps 0) x * pd (unit k) f x) / 2 + -… = (∑ k, (∫ (x : Space), pd (unit k) (ps 0) x * pd (unit k) f x) / 2 + ∫ (x : Space), 0 * (ps 0 x * f x)) - ∑ a ∈ range 5, ∫ (x : Space), 1 / ‖x - nv a‖ * (ps 0 x * f x) -/ simp [sub_eq_add_neg]
lemma res (h:Fin0.Facts) {f} (hf:Trial f) (t:ℝ):0≤t^2*(10*(∫ x,rs x*rs x)+22.5*∑ a∈range 5,er a)+2*t*(form₁ VV (ps 0) f-LL*∫ x,ps 0 x*f x)+(∫ x,f x^2)/10+(∑ a∈range 5,∫ x,1/‖x-nv a‖*f x^2)/(45/2):=by
 have p:=tps h;have q:=ttp h
 --> p : ∀ (a : ℕ), Trial (ps a);  q : Trial tp
 have r:Trial rs:=by unfold rs;/-> ⊢ Trial fun x => tp x - LL * ps 0 x - ∑ a ∈ range 5, ps (a + 1) x -/ fun_prop
 have A:0≤∫ x,t^2*10*(rs x*rs x)+2*t*(rs x*f x)+f x^2/10:=integral_nonneg fun x=>by
  --> x : Space  ⊢ 0 x ≤ t ^ 2 * 10 * (rs x * rs x) + 2 * t * (rs x * f x) + f x ^ 2 / 10
  simp only [Pi.zero_apply];/-> ⊢ 0 ≤ t ^ 2 * 10 * (rs x * rs x) + 2 * t * (rs x * f x) + f x ^ 2 / 10 -/ nlinarith [sq_nonneg (10*t*rs x+f x)]
 simp (disch:=fun_prop) only [integral_add,integral_const_mul,integral_div] at A
 --> A : 0 ≤ ((t ^ 2 * 10 * ∫ (a : Space), rs a * rs a) + 2 * t * ∫ (a : Space), rs a * f a) + (∫ (a : Space), f a ^ 2) / 10
 have e:∫ x,rs x*f x=(∫ x,tp x*f x)-LL*(∫ x,ps 0 x*f x)-∑ a∈range 5,∫ x,ps (a+1) x*f x:=by
  simp only [rs,sub_mul,sum_mul,mul_assoc]
  --> ⊢ ∫ (x : Space), tp x * f x - LL * (ps 0 x * f x) - ∑ i ∈ range 5, ps (i + 1) x * f x = …
  simp (disch:=intros;fun_prop) only [integral_sub,integral_const_mul,integral_finsetSum]
 have B (a):0≤∫ x,t^2*22.5*(1/‖x-nv a‖*(ps 0 x*ps 0 x)+‖x-nv a‖*(ps (a+1) x*ps (a+1) x)-1*(ps 0 x*ps (a+1) x)-1*(ps (a+1) x*ps 0 x))+2*t*(ps (a+1) x*f x-1/‖x-nv a‖*(ps 0 x*f x))+1/‖x-nv a‖*f x^2/(45/2):=by
  apply integral_nonneg_of_ae;filter_upwards [volume.ae_ne (nv a)] with x hx
  --> x : Space;  hx : x ≠ nv a
  --> ⊢ 0 x ≤ t ^ 2 * 22.5 * (1 / ‖x - nv a‖ * (ps 0 x * ps 0 x) + ‖x - nv a‖ * (ps (a + 1) x * ps (a + 1) x) - 1 * (ps 0 x * ps (a + 1) x) - 1 * (ps (a + 1) x * ps 0 x)) + 2 * t * (ps (a + 1) x * f x - 1 / ‖x - nv a‖ * (ps 0 x * f x)) + 1 / ‖x - nv a‖ * f x ^ 2 / (45 / 2)
  have:0<‖x-nv a‖:=by simpa [sub_eq_zero] using hx
  refine le_of_le_of_eq (by positivity:(0:ℝ)≤(22.5*t*(‖x-nv a‖*ps (a+1) x-ps 0 x)+f x)^2/‖x-nv a‖/(45/2)) ?_
  --> ⊢ (22.5 * t * (‖x - nv a‖ * ps (a + 1) x - ps 0 x) + f x) ^ 2 / ‖x - nv a‖ / (45 / 2) = …
  field_simp;/-> ⊢ … * 2 = t * 45 * (22.5 * t * (ps 0 x ^ 2 + ‖x - nv a‖ ^ 2 * ps (a + 1) x ^ 2 - ‖x - nv a‖ * ps (a + 1) x * ps 0 x - ‖x - nv a‖ * ps (a + 1) x * ps 0 x) + (‖x - nv a‖ * ps (a + 1) x - ps 0 x) * f x * 2) + f x ^ 2 * 2 -/ ring
 simp (disch:=fun_prop) only [integral_add,integral_sub,integral_const_mul,integral_div] at B
 have C:=sum_nonneg (s:=range 5) fun a _=>B a
 --> C : 0 ≤ ∑ i ∈ range 5, (t ^ 2 * 22.5 * ((((∫ (a : Space), 1 / ‖a - nv i‖ * (ps 0 a * ps 0 a)) + ∫ (a : Space), ‖a - nv i‖ * (ps (i + 1) a * ps (i + 1) a)) - 1 * ∫ (a : Space), ps 0 a * ps (i + 1) a) - 1 * ∫ (a : Space), ps (i + 1) a * ps 0 a) + 2 * t * ((∫ (a : Space), ps (i + 1) a * f a) - ∫ (a : Space), 1 / ‖a - nv i‖ * (ps 0 a * f a)) + (∫ (a : Space), 1 / ‖a - nv i‖ * f a ^ 2) / (45 / 2))
 rw [e] at A;rw [Hp h hf]
 --> A : 0 ≤ … + 2 * t * (((∫ (x : Space), tp x * f x) - LL * ∫ (x : Space), ps 0 x * f x) - ∑ a ∈ range 5, ∫ (x : Space), ps (a + 1) x * f x) + (∫ (a : Space), f a ^ 2) / 10
 --> ⊢ 0 ≤ … + 2 * t * (((∫ (x : Space), tp x * f x) - ∑ a ∈ range 5, ∫ (x : Space), 1 / ‖x - nv a‖ * (ps 0 x * f x)) - LL * ∫ (x : Space), ps 0 x * f x) + (∫ (x : Space), f x ^ 2) / 10 + …
 simp only [er,II,one_mul,sum_range_succ,sum_range_zero] at A C ⊢
 --> A : 0 ≤ … + 2 * t * (… - (((((0 + ∫ (x : Space), ps (0 + 1) x * f x) + ∫ (x : Space), ps (1 + 1) x * f x) + ∫ (x : Space), ps (2 + 1) x * f x) + ∫ (x : Space), ps (3 + 1) x * f x) + ∫ (x : Space), ps (4 + 1) x * f x)) + (∫ (a : Space), f a ^ 2) / 10
 --> ⊢ (long)
 linarith
end W
end
end

-- Module Main
theorem Facts.Gap (h : _root_.Facts) : Gap.Facts :=
  ⟨h.1, trivial⟩
theorem Facts.Fin0 (h : _root_.Facts) : Fin0.Facts :=
  ⟨h.2.1, h.2.2.1, h.2.2.2.1, trivial⟩
section
noncomputable section
namespace W
open QM Numerics Finset Real
lemma low (G:Gap.Facts) (h:Fin0.Facts) {f} (hf:Trial f):LL*(∫ x,f x^2)≤form₁ VV f f:=by
 have E {f} (hf:Trial f):form₁ VV f f=TT f-∑ a∈range 5,Ua a f:=by
  rw [form₁_self wV hf];simp only [Ua,sq];rw [iV hf hf];/-> ⊢ (∫ (x : Space), gradSq f x) / 2 + -∑ a ∈ range 5, ∫ (x : Space), 1 / ‖x - nv a‖ * (f x * f x) = TT f - ∑ a ∈ range 5, ∫ (x : Space), 1 / ‖x - nu a‖ * (f x * f x) -/ rfl
 have w:=wV
 --> w : Weight VV
 have w2:Weight fun x=>VV x/(53/100):=by fun_prop
 have E2 {f} (hf:Trial f):form₁ (fun x=>VV x/(53/100)) f f=TT f+(-∑ a∈range 5,Ua a f)/(53/100):=by
  rw [form₁_self w2 hf];simp only [div_mul_eq_mul_div (VV _),integral_div,Ua,sq];rw [iV hf hf];/-> ⊢ (∫ (x : Space), gradSq f x) / 2 + (-∑ a ∈ range 5, ∫ (x : Space), 1 / ‖x - nv a‖ * (f x * f x)) / (53 / 100) = TT f + (-∑ a ∈ range 5, ∫ (x : Space), 1 / ‖x - nu a‖ * (f x * f x)) / (53 / 100) -/ rfl
 obtain ⟨l,hl⟩:=fewBelow_trial (ρ:=-2.1218) (k:=1) wV ((count G 0 (by simp)).mono fun f hf=>⟨hf,fun p=>by
  --> hf✝ : Trial f✝;  hf : Test f
  --> p : 0 ≤ mu 0 * (TT f + kap 0 ^ 2 / 2 * ∫ (x : Space), f x ^ 2) - ∑ a ∈ range 5, Ua a f
  --> ⊢ 0 ≤ form₁ VV f f - -2.1218 * ∫ (x : Space), f x ^ 2
  rw [E hf.trial];simp only [mu,kap,if_true] at p;/-> p : 0 ≤ 1 * (TT f + 2.06 ^ 2 / 2 * ∫ (x : Space), f x ^ 2) - ∑ a ∈ range 5, Ua a f  ⊢ 0 ≤ TT f - ∑ a ∈ range 5, Ua a f - -2.1218 * ∫ (x : Space), f x ^ 2 -/ linarith⟩)
 --> l : (Space → ℝ) →ₗ[ℝ] Fin 1 → ℝ
 --> hl : ∀ (f : Space → ℝ), Trial f → l f = 0 → 0 ≤ (fun f => form₁ VV f f - -2.1218 * ∫ (x : Space), f x ^ 2) f
 have K:=indexLE_zero.1 (fewBelow_trial (ρ:=-6.125) (k:=0) w2 ((count G 1 (by simp)).mono fun f hf=>⟨hf,fun p=>by
  --> hf✝ : Trial f✝;  hf : Test f
  --> p : 0 ≤ mu 1 * (TT f + kap 1 ^ 2 / 2 * ∫ (x : Space), f x ^ 2) - ∑ a ∈ range 5, Ua a f
  --> ⊢ 0 ≤ form₁ (fun x => VV x / (53 / 100)) f f - -6.125 * ∫ (x : Space), f x ^ 2
  rw [E2 hf.trial];simp only [mu,kap,one_ne_zero,if_false] at p;/-> p : 0 ≤ 0.53 * (TT f + 3.5 ^ 2 / 2 * ∫ (x : Space), f x ^ 2) - ∑ a ∈ range 5, Ua a f  ⊢ 0 ≤ TT f + (-∑ a ∈ range 5, Ua a f) / (53 / 100) - -6.125 * ∫ (x : Space), f x ^ 2 -/ linarith⟩))
 --> K : ∀ (f : Space → ℝ), Trial f → 0 ≤ form₁ (fun x => VV x / (53 / 100)) f f - -6.125 * ∫ (x : Space), f x ^ 2
 have p:=tps h 0
 --> p : Trial (ps 0)
 have n (f:Space→ℝ):0≤∫ x,f x^2:=integral_nonneg fun _=>sq_nonneg _
 obtain ⟨u,v⟩:=nums h
 --> u : HH - UU * II (fun x => 1) 0 0 < 0
 --> v : (10 * ∫ (x : Space), rs x * rs x) + 22.5 * ∑ a ∈ range 5, er a - (HH - LL * II (fun x => 1) 0 0) < 0
 rw [show HH=_ from (Hp h p).symm] at u v
 --> u : form₁ VV (ps 0) (ps 0) - UU * II (fun x => 1) 0 0 < 0
 --> v : … - (form₁ VV (ps 0) (ps 0) - LL * II (fun x => 1) 0 0) < 0
 simp only [II,one_mul,←sq] at u v
 --> u : form₁ VV (ps 0) (ps 0) - UU * ∫ (x : Space), ps 0 x ^ 2 < 0
 --> v : (10 * ∫ (x : Space), rs x ^ 2) + 22.5 * ∑ a ∈ range 5, er a - (form₁ VV (ps 0) (ps 0) - LL * ∫ (x : Space), ps 0 x ^ 2) < 0
 have l0:l (ps 0) 0≠0:=fun e=>by
  --> e : l (ps 0) 0 = 0  ⊢ False
  have:=hl _ p (by ext i;fin_cases i;/-> ⊢ l (ps 0) ((fun i => i) ⟨0, ⋯⟩) = 0 ((fun i => i) ⟨0, ⋯⟩) -/ exact e)
  --> this : 0 ≤ (fun f => form₁ VV f f - -2.1218 * ∫ (x : Space), f x ^ 2) (ps 0)
  have k:UU≤ -2.2:=by norm_num [UU]
  nlinarith [n (ps 0)]
 obtain ⟨t,g,hg,lg,rfl⟩:∃ (t:ℝ) (g:Space→ℝ),Trial g ∧ l g=0 ∧ f=t•ps 0+g:=
  ⟨l f 0/l (ps 0) 0,(-(l f 0/l (ps 0) 0))•ps 0+f,isSubspace_trial.closed _ _ _ p hf,by ext i;fin_cases i;simp [l0],by simp⟩
 --> ⊢ LL * ∫ (x : Space), (t • ps 0 + g) x ^ 2 ≤ form₁ VV (t • ps 0 + g) (t • ps 0 + g)
 have F:=(isL2Form_form₁ wV).shift LL
 --> F : IsForm Trial fun f g => form₁ VV f g - LL * ∫ (x : Space), f x * g x
 have a:=F.linear _ hf t _ _ p hg
 --> a : (fun g_1 => form₁ VV (t • ps 0 + g) g_1 - LL * ∫ (x : Space), (t • ps 0 + g) x * g_1 x) (t • ps 0 + g) = t * (fun g_1 => form₁ VV (t • ps 0 + g) g_1 - LL * ∫ (x : Space), (t • ps 0 + g) x * g_1 x) (ps 0) + (fun g_1 => form₁ VV (t • ps 0 + g) g_1 - LL * ∫ (x : Space), (t • ps 0 + g) x * g_1 x) g
 have b:=F.linear _ p t _ _ p hg
 --> b : (fun g => form₁ VV (ps 0) g - LL * ∫ (x : Space), ps 0 x * g x) (t • ps 0 + g) = t * (fun g => form₁ VV (ps 0) g - LL * ∫ (x : Space), ps 0 x * g x) (ps 0) + (fun g => form₁ VV (ps 0) g - LL * ∫ (x : Space), ps 0 x * g x) g
 have c:=F.linear _ hg t _ _ p hg
 --> c : (fun g_1 => form₁ VV g g_1 - LL * ∫ (x : Space), g x * g_1 x) (t • ps 0 + g) = t * (fun g_1 => form₁ VV g g_1 - LL * ∫ (x : Space), g x * g_1 x) (ps 0) + (fun g_1 => form₁ VV g g_1 - LL * ∫ (x : Space), g x * g_1 x) g
 beta_reduce at a b c
 --> a : form₁ VV (t • ps 0 + g) (t • ps 0 + g) - LL * ∫ (x : Space), (t • ps 0 + g) x * (t • ps 0 + g) x = t * (form₁ VV (t • ps 0 + g) (ps 0) - LL * ∫ (x : Space), (t • ps 0 + g) x * ps 0 x) + (form₁ VV (t • ps 0 + g) g - LL * ∫ (x : Space), (t • ps 0 + g) x * g x)
 --> b : form₁ VV (ps 0) (t • ps 0 + g) - LL * ∫ (x : Space), ps 0 x * (t • ps 0 + g) x = t * (form₁ VV (ps 0) (ps 0) - LL * ∫ (x : Space), ps 0 x * ps 0 x) + (form₁ VV (ps 0) g - LL * ∫ (x : Space), ps 0 x * g x)
 --> c : form₁ VV g (t • ps 0 + g) - LL * ∫ (x : Space), g x * (t • ps 0 + g) x = t * (form₁ VV g (ps 0) - LL * ∫ (x : Space), g x * ps 0 x) + (form₁ VV g g - LL * ∫ (x : Space), g x * g x)
 rw [F.symm _ _ hf p,F.symm _ _ hf hg,b,c,F.symm _ _ hg p] at a
 --> a : … = t * (t * (form₁ VV (ps 0) (ps 0) - LL * ∫ (x : Space), ps 0 x * ps 0 x) + (form₁ VV (ps 0) g - LL * ∫ (x : Space), ps 0 x * g x)) + (t * (form₁ VV (ps 0) g - LL * ∫ (x : Space), ps 0 x * g x) + (form₁ VV g g - LL * ∫ (x : Space), g x * g x))
 have r:=res h hg t
 --> r : 0 ≤ t ^ 2 * ((10 * ∫ (x : Space), rs x * rs x) + 22.5 * ∑ a ∈ range 5, er a) + 2 * t * (form₁ VV (ps 0) g - LL * ∫ (x : Space), ps 0 x * g x) + (∫ (x : Space), g x ^ 2) / 10 + (∑ a ∈ range 5, ∫ (x : Space), 1 / ‖x - nv a‖ * g x ^ 2) / (45 / 2)
 rw [show (∑ a∈range 5,∫ x,1/‖x-nv a‖*g x^2)=∑ a∈range 5,Ua a g from rfl] at r
 --> r : 0 ≤ … + (∑ a ∈ range 5, Ua a g) / (45 / 2)
 simp only [←sq] at a r
 --> a : … - LL * ∫ (x : Space), (t • ps 0 + g) x ^ 2 = t * (t * (form₁ VV (ps 0) (ps 0) - LL * ∫ (x : Space), ps 0 x ^ 2) + …) + (… + (form₁ VV g g - LL * ∫ (x : Space), g x ^ 2))
 --> r : 0 ≤ t ^ 2 * ((10 * ∫ (x : Space), rs x ^ 2) + 22.5 * ∑ a ∈ range 5, er a) + … + (∫ (x : Space), g x ^ 2) / 10 + (∑ a ∈ range 5, Ua a g) / (45 / 2)
 have k:=K g hg;have m:=hl g hg lg
 --> k : 0 ≤ form₁ (fun x => VV x / (53 / 100)) g g - -6.125 * ∫ (x : Space), g x ^ 2
 --> m : 0 ≤ (fun f => form₁ VV f f - -2.1218 * ∫ (x : Space), f x ^ 2) g
 rw [E2 hg] at k
 --> k : 0 ≤ TT g + (-∑ a ∈ range 5, Ua a g) / (53 / 100) - -6.125 * ∫ (x : Space), g x ^ 2
 have z:LL≤ -2.4234:=by norm_num [LL]
 beta_reduce at m
 --> m : 0 ≤ form₁ VV g g - -2.1218 * ∫ (x : Space), g x ^ 2
 linarith [E hg,n g,mul_le_mul_of_nonneg_right z (n g),mul_le_mul_of_nonneg_left v.le (sq_nonneg t)]
lemma i1 (f:Space→ℝ):∫ x:Config 1,f (x 0)=∫ x,f x:=(volume_preserving_funUnique (Fin 1) Space).integral_comp' f
lemma en {f} (hf:Test f):(molecule 1 1 nuclei).energy (fun x=>f (x 0))=form₁ VV f f+nuclearRepulsion nuclei*∫ x,f x^2:=by
 have w:=wV
 --> w : Weight VV
 rw [form₁,←integral_const_mul,←integral_add (by fun_prop) (by fun_prop),←i1,←form_self,form]
 --> ⊢ ∫ (x : Config 1), ∑ i, ∑ k, pd (unitOf i k) (fun x => f (x 0)) x * pd (unitOf i k) (fun x => f (x 0)) x / (2 * (molecule 1 1 nuclei).mass i) + (molecule 1 1 nuclei).potential x * (f (x 0) * f (x 0)) = ∫ (x : Config 1), ∑ k, pd (unit k) f (x 0) * pd (unit k) f (x 0) / 2 + VV (x 0) * (f (x 0) * f (x 0)) + nuclearRepulsion nuclei * f (x 0) ^ 2
 congr 1;ext x
 --> x : Config 1
 --> ⊢ ∑ i, ∑ k, pd (unitOf i k) (fun x => f (x 0)) x * pd (unitOf i k) (fun x => f (x 0)) x / (2 * (molecule 1 1 nuclei).mass i) + (molecule 1 1 nuclei).potential x * (f (x 0) * f (x 0)) = ∑ k, pd (unit k) f (x 0) * pd (unit k) f (x 0) / 2 + VV (x 0) * (f (x 0) * f (x 0)) + nuclearRepulsion nuclei * f (x 0) ^ 2
 simp only [pd_particle _ _ _ (hf.smooth.differentiable (by simp) _),molecule]
 --> ⊢ ∑ x_1, ∑ k, ((if 0 = x_1 then pd (unit k) f (x 0) else 0) * if 0 = x_1 then pd (unit k) f (x 0) else 0) / (2 * 1) + (coulomb nuclei x + nuclearRepulsion nuclei) * (f (x 0) * f (x 0)) = …
 generalize nuclearRepulsion nuclei=R
 --> R : ℝ  ⊢ … + (coulomb nuclei x + R) * (f (x 0) * f (x 0)) = … + R * f (x 0) ^ 2
 simp [show Finset.Iio (0:Fin 1)=∅ by decide,coulomb,nuclei,VV,sum_range_succ,nv,NX,NY];ring
lemma both (G:Gap.Facts) (h:Fin0.Facts):LL+nuclearRepulsion nuclei≤quantity ∧ quantity<UU+nuclearRepulsion nuclei:=by
 have R:=regular_molecule 1 1 nuclei
 --> R : Regular (molecule 1 1 nuclei)
 let e:=ContinuousLinearEquiv.funUnique (Fin 1) ℝ Space
 rw [←not_le,quantity,R.le_groundEnergy_iff,R.le_groundEnergy_iff];constructor
 --> ⊢ AtLeast (molecule 1 1 nuclei) (LL + nuclearRepulsion nuclei)
 · intro p hp _
   --> p : (Fin 1 → Space) → ℝ;  hp : Test p;  a✝ : (molecule 1 1 nuclei).Allowed p
   --> ⊢ (LL + nuclearRepulsion nuclei) * ∫ (x : Fin 1 → Space), p x ^ 2 ≤ (molecule 1 1 nuclei).energy p
   obtain ⟨f,hf,rfl⟩:∃ f:Space→ℝ,Test f ∧ p=fun x=>f (x 0):=⟨p∘e.symm,⟨hp.smooth.comp e.symm.contDiff,hp.compact.comp_homeomorph e.symm.toHomeomorph⟩,funext fun x=>congrArg p (e.symm_apply_apply x).symm⟩
   --> ⊢ (LL + nuclearRepulsion nuclei) * ∫ (x : Fin 1 → Space), (fun x => f (x 0)) x ^ 2 ≤ (molecule 1 1 nuclei).energy fun x => f (x 0)
   rw [en hf,i1 fun x=>f x^2];/-> ⊢ (LL + nuclearRepulsion nuclei) * ∫ (x : Space), f x ^ 2 ≤ form₁ VV f f + nuclearRepulsion nuclei * ∫ (x : Space), f x ^ 2 -/ linarith [low G h hf.trial]
 --> ⊢ ¬AtLeast (molecule 1 1 nuclei) (UU + nuclearRepulsion nuclei)
 · intro A
   --> A : AtLeast (molecule 1 1 nuclei) (UU + nuclearRepulsion nuclei)  ⊢ False
   have K:=indexLE_zero.1 (fewBelow_trial (ρ:=UU) wV (indexLE_zero.2 fun f hf=>by
    --> f : Space → ℝ;  hf : Test f  ⊢ 0 ≤ form₁ VV f f - UU * ∫ (x : Space), f x ^ 2
    have:=A (fun x=>f (x 0)) ⟨hf.smooth.comp e.contDiff,hf.compact.comp_homeomorph e.toHomeomorph⟩ (fun i j n=>(n (Subsingleton.elim _ _)).elim)
    --> this : (UU + nuclearRepulsion nuclei) * ∫ (x : Fin 1 → Space), f (x 0) ^ 2 ≤ (molecule 1 1 nuclei).energy fun x => f (x 0)
    rw [en hf,i1 fun x=>f x^2] at this;linarith)) _ (tps h 0)
   --> K : 0 ≤ form₁ VV (ps 0) (ps 0) - UU * ∫ (x : Space), ps 0 x ^ 2
   have u:=(nums h).1
   --> u : HH - UU * II (fun x => 1) 0 0 < 0
   rw [show HH=_ from (Hp h (tps h 0)).symm] at u
   --> u : form₁ VV (ps 0) (ps 0) - UU * II (fun x => 1) 0 0 < 0
   simp only [II,one_mul,←sq] at u;/-> u : form₁ VV (ps 0) (ps 0) - UU * ∫ (x : Space), ps 0 x ^ 2 < 0 -/ linarith
lemma ib (x:Space) (a b:ℝ) (h:0≤b ∧ a^2≤1/‖x‖^2 ∧ 1/‖x‖^2≤b^2):a≤1/‖x‖ ∧ 1/‖x‖≤b:=by
 rw [←one_div_pow] at h;/-> h : 0 ≤ b ∧ a ^ 2 ≤ (1 / ‖x‖) ^ 2 ∧ (1 / ‖x‖) ^ 2 ≤ b ^ 2 -/ exact ⟨le_of_sq_le_sq h.2.1 (by positivity),le_of_sq_le_sq h.2.2 h.1⟩
lemma rep:3.8023814689860582325729951941798994≤nuclearRepulsion nuclei ∧ nuclearRepulsion nuclei≤3.8023814689860582325729951941800994:=by
 obtain ⟨_,_⟩:=ib (nv 0-nv 1) 0.523756218590408335286218310856230938 0.523756218590408335286218310856232938 (by rw [nsq];simp [nv,NX,NY];/-> ⊢ 0 ≤ 0.523756218590408335286218310856232938 ∧ 0.523756218590408335286218310856230938 ^ 2 ≤ ((-1.626 + 79e-3) ^ 2 + (1.301 - 0.182) ^ 2)⁻¹ ∧ ((-1.626 + 79e-3) ^ 2 + (1.301 - 0.182) ^ 2)⁻¹ ≤ 0.523756218590408335286218310856232938 ^ 2 -/ norm_num)
 --> left✝ : 0.523756218590408335286218310856230938 ≤ 1 / ‖nv 0 - nv 1‖
 --> right✝ : 1 / ‖nv 0 - nv 1‖ ≤ 0.523756218590408335286218310856232938
 obtain ⟨_,_⟩:=ib (nv 0-nv 2) 0.321607289933758820833753669670912434 0.321607289933758820833753669670914434 (by rw [nsq];simp [nv,NX,NY];/-> ⊢ 0 ≤ 0.321607289933758820833753669670914434 ∧ 0.321607289933758820833753669670912434 ^ 2 ≤ ((-1.626 - 1.411) ^ 2 + (1.301 - 1.968) ^ 2)⁻¹ ∧ ((-1.626 - 1.411) ^ 2 + (1.301 - 1.968) ^ 2)⁻¹ ≤ 0.321607289933758820833753669670914434 ^ 2 -/ norm_num)
 --> left✝ : 0.321607289933758820833753669670912434 ≤ 1 / ‖nv 0 - nv 2‖
 --> right✝ : 1 / ‖nv 0 - nv 2‖ ≤ 0.321607289933758820833753669670914434
 obtain ⟨_,_⟩:=ib (nv 0-nv 3) 0.326491073456048180138743600634458509 0.326491073456048180138743600634460509 (by rw [nsq];simp [nv,NX,NY];/-> ⊢ 0 ≤ 0.326491073456048180138743600634460509 ∧ 0.326491073456048180138743600634458509 ^ 2 ≤ ((-1.626 + 0.813) ^ 2 + (1.301 + 1.652) ^ 2)⁻¹ ∧ ((-1.626 + 0.813) ^ 2 + (1.301 + 1.652) ^ 2)⁻¹ ≤ 0.326491073456048180138743600634460509 ^ 2 -/ norm_num)
 --> left✝ : 0.326491073456048180138743600634458509 ≤ 1 / ‖nv 0 - nv 3‖
 --> right✝ : 1 / ‖nv 0 - nv 3‖ ≤ 0.326491073456048180138743600634460509
 obtain ⟨_,_⟩:=ib (nv 0-nv 4) 0.241971995661244395884214643286423687 0.241971995661244395884214643286425687 (by rw [nsq];simp [nv,NX,NY];/-> ⊢ 0 ≤ 0.241971995661244395884214643286425687 ∧ 0.241971995661244395884214643286423687 ^ 2 ≤ ((-1.626 - 1.107) ^ 2 + (1.301 + 1.799) ^ 2)⁻¹ ∧ ((-1.626 - 1.107) ^ 2 + (1.301 + 1.799) ^ 2)⁻¹ ≤ 0.241971995661244395884214643286425687 ^ 2 -/ norm_num)
 --> left✝ : 0.241971995661244395884214643286423687 ≤ 1 / ‖nv 0 - nv 4‖
 --> right✝ : 1 / ‖nv 0 - nv 4‖ ≤ 0.241971995661244395884214643286425687
 obtain ⟨_,_⟩:=ib (nv 1-nv 2) 0.429937712900391495291442090988610895 0.429937712900391495291442090988612895 (by rw [nsq];simp [nv,NX,NY];/-> ⊢ 0 ≤ 0.429937712900391495291442090988612895 ∧ 0.429937712900391495291442090988610895 ^ 2 ≤ ((-79e-3 - 1.411) ^ 2 + (0.182 - 1.968) ^ 2)⁻¹ ∧ ((-79e-3 - 1.411) ^ 2 + (0.182 - 1.968) ^ 2)⁻¹ ≤ 0.429937712900391495291442090988612895 ^ 2 -/ norm_num)
 --> left✝ : 0.429937712900391495291442090988610895 ≤ 1 / ‖nv 1 - nv 2‖
 --> right✝ : 1 / ‖nv 1 - nv 2‖ ≤ 0.429937712900391495291442090988612895
 obtain ⟨_,_⟩:=ib (nv 1-nv 3) 0.50621965707487728212734007512743541 0.50621965707487728212734007512743741 (by rw [nsq];simp [nv,NX,NY];/-> ⊢ 0 ≤ 0.50621965707487728212734007512743741 ∧ 0.50621965707487728212734007512743541 ^ 2 ≤ ((-79e-3 + 0.813) ^ 2 + (0.182 + 1.652) ^ 2)⁻¹ ∧ ((-79e-3 + 0.813) ^ 2 + (0.182 + 1.652) ^ 2)⁻¹ ≤ 0.50621965707487728212734007512743741 ^ 2 -/ norm_num)
 --> left✝ : 0.50621965707487728212734007512743541 ≤ 1 / ‖nv 1 - nv 3‖
 --> right✝ : 1 / ‖nv 1 - nv 3‖ ≤ 0.50621965707487728212734007512743741
 obtain ⟨_,_⟩:=ib (nv 1-nv 4) 0.433109201251782289282941227575922137 0.433109201251782289282941227575924137 (by rw [nsq];simp [nv,NX,NY];/-> ⊢ 0 ≤ 0.433109201251782289282941227575924137 ∧ 0.433109201251782289282941227575922137 ^ 2 ≤ ((-79e-3 - 1.107) ^ 2 + (0.182 + 1.799) ^ 2)⁻¹ ∧ ((-79e-3 - 1.107) ^ 2 + (0.182 + 1.799) ^ 2)⁻¹ ≤ 0.433109201251782289282941227575924137 ^ 2 -/ norm_num)
 --> left✝ : 0.433109201251782289282941227575922137 ≤ 1 / ‖nv 1 - nv 4‖
 --> right✝ : 1 / ‖nv 1 - nv 4‖ ≤ 0.433109201251782289282941227575924137
 obtain ⟨_,_⟩:=ib (nv 2-nv 3) 0.23537182109174026827405526851376298 0.23537182109174026827405526851376498 (by rw [nsq];simp [nv,NX,NY];/-> ⊢ 0 ≤ 0.23537182109174026827405526851376498 ∧ 0.23537182109174026827405526851376298 ^ 2 ≤ ((1.411 + 0.813) ^ 2 + (1.968 + 1.652) ^ 2)⁻¹ ∧ ((1.411 + 0.813) ^ 2 + (1.968 + 1.652) ^ 2)⁻¹ ≤ 0.23537182109174026827405526851376498 ^ 2 -/ norm_num)
 --> left✝ : 0.23537182109174026827405526851376298 ≤ 1 / ‖nv 2 - nv 3‖
 --> right✝ : 1 / ‖nv 2 - nv 3‖ ≤ 0.23537182109174026827405526851376498
 obtain ⟨_,_⟩:=ib (nv 2-nv 4) 0.264603001885454846705474791416180167 0.264603001885454846705474791416182167 (by rw [nsq];simp [nv,NX,NY];/-> ⊢ 0 ≤ 0.264603001885454846705474791416182167 ∧ 0.264603001885454846705474791416180167 ^ 2 ≤ ((1.411 - 1.107) ^ 2 + (1.968 + 1.799) ^ 2)⁻¹ ∧ ((1.411 - 1.107) ^ 2 + (1.968 + 1.799) ^ 2)⁻¹ ≤ 0.264603001885454846705474791416182167 ^ 2 -/ norm_num)
 --> left✝ : 0.264603001885454846705474791416180167 ≤ 1 / ‖nv 2 - nv 4‖
 --> right✝ : 1 / ‖nv 2 - nv 4‖ ≤ 0.264603001885454846705474791416182167
 obtain ⟨_,_⟩:=ib (nv 3-nv 4) 0.519313497140352318748811516110052235 0.519313497140352318748811516110054235 (by rw [nsq];simp [nv,NX,NY];/-> ⊢ 0 ≤ 0.519313497140352318748811516110054235 ∧ 0.519313497140352318748811516110052235 ^ 2 ≤ ((-0.813 - 1.107) ^ 2 + (-1.652 + 1.799) ^ 2)⁻¹ ∧ ((-0.813 - 1.107) ^ 2 + (-1.652 + 1.799) ^ 2)⁻¹ ≤ 0.519313497140352318748811516110054235 ^ 2 -/ norm_num)
 --> left✝ : 0.519313497140352318748811516110052235 ≤ 1 / ‖nv 3 - nv 4‖
 --> right✝ : 1 / ‖nv 3 - nv 4‖ ≤ 0.519313497140352318748811516110054235
 rw [show nuclei=[(1,nv 0),(1,nv 1),(1,nv 2),(1,nv 3),(1,nv 4)] by simp [nuclei,nv,NX,NY]]
 --> ⊢ … ≤ nuclearRepulsion [(1, nv 0), (1, nv 1), (1, nv 2), (1, nv 3), (1, nv 4)] ∧ nuclearRepulsion [(1, nv 0), (1, nv 1), (1, nv 2), (1, nv 3), (1, nv 4)] ≤ …
 simp only [nuclearRepulsion,List.map,List.sum_cons,List.sum_nil,one_mul];constructor <;> linarith
end W
end
theorem main : Facts → Claim (1.378956995747717164912668507717) ∧ ¬Claim (1.378956995747724813540660700957) := by
 intro h
 --> h : Facts
 have b:=W.both h.Gap h.Fin0
 --> b : Numerics.LL + nuclearRepulsion nuclei ≤ quantity ∧ quantity < Numerics.UU + nuclearRepulsion nuclei
 unfold Numerics.LL Numerics.UU at b
 --> b : -2.423424473238341067660326686452831 + nuclearRepulsion nuclei ≤ quantity ∧ quantity < -2.423424473238333419032334493233254 + nuclearRepulsion nuclei
 unfold Claim
 --> ⊢ 1.378956995747717164912668507717 ≤ quantity ∧ ¬1.378956995747724813540660700957 ≤ quantity
 exact ⟨by linarith [b.1,W.rep.1],by linarith [b.2,W.rep.2]⟩
end
```
